# Speed of a reaction front in a stirred chain: bounds proved in Lean

## Problem

Each of the sites 0 to N is occupied or empty, and at first only site 0 is occupied. Each pair of neighbouring sites exchanges its contents at rate 24. Also, at rate 1 for each pair, if either site is occupied then both become occupied. Let T(N) be the expected time until site N is first occupied. The number is the speed of the front: the limit of N / T(N).

## Result

The exact value is between 9.034983319542450629 and 9.034983319542450642. The gap is 1.4e-18 of its size.

## The claim in Lean 4

```lean
import Mathlib

namespace Problem

noncomputable section

def spread (i : ℕ) (S : Finset ℕ) : Finset ℕ := if i ∈ S ∨ i + 1 ∈ S then S ∪ {i, i + 1} else S

/-- The probability that site `N` is empty now and after each of the next `k` events, if the occupied
sites are now `S`. Each event is an exchange or a spread at a uniformly chosen pair `i, i + 1`. -/
def notReached (N : ℕ) : (k : ℕ) → (S : Finset ℕ) → ℝ
  | 0, S => if N ∈ S then 0 else 1
  | k + 1, S =>
    if N ∈ S then 0 else
      (∑ i ∈ Finset.range N, (24 * notReached N k (S.image (Equiv.swap i (i + 1)))
        + notReached N k (spread i S))) / (25 * N)

/-- The expected number of events until site `N` is occupied, divided by their total rate. -/
def meanTime (N : ℕ) : ℝ := (∑' k, notReached N k {0}) / (25 * N)

end

end Problem

noncomputable def value : ℝ :=
  Filter.limsup (fun N : ℕ => (N : ℝ) / Problem.meanTime N) Filter.atTop

def Lower (b : ℝ) : Prop := b ≤ value

def Upper (b : ℝ) : Prop := value ≤ b
```

## Numerical facts for the lower bound

These assertions were checked in ball arithmetic. The proof assumes them, as the proposition `Facts` about exact real numbers, with their definitions in the namespace `Numerics`. A body of `...` stands for an array in the certificate.

```python
# Certificates for the speed of the front. Letter 0 is a particle and letter 1 is a hole.
#  1. A Lyapunov function for returns to the configuration without holes.
#  2. A nearly stationary measure, as a weighted automaton (A, beta), and the size of its error.
#  3. A corrector with nearly constant drift, as a weighted automaton (C, z), and the size of its error.
#  4. The mean of that drift under that measure. It differs from the speed by the product of the errors.
bits = 128

def signed(low: Nat, middle: Nat, high: Nat) -> Real:
    size = real(high) * 32768 + (middle * 128 + low // 2)
    return size if low % 2 == 0 else -(size + 1)

def delta(i: Nat) -> Real:
    return real(1) if i == 0 else 0


# ---- 1. The Lyapunov function of the 20 sites behind the tip, w, and the number of holes beyond, h.

def rank() -> Nat: ...
def near(i: Nat, k: Nat) -> Nat: ...
def far(i: Nat, k: Nat) -> Nat: ...
def nearsum(i: Nat) -> Nat: ...
def farsum(i: Nat) -> Nat: ...
def unit() -> Nat: ...
def slope() -> Nat: ...
def top() -> Nat: ...

@table(3, 1048576)
def tab(h: Nat, w: Nat) -> Nat:
    i = w % 2048
    j = w // 2048 + 512 * h
    return sum(near(i, k) * far(j, k) for k in range(rank())) + nearsum(i) - farsum(j)

def val(h: Nat, w: Nat) -> Nat:
    return tab(min(h, 2), w) + slope() * h

def win(h: Nat, k: Nat, low: Nat, p: Nat, w: Nat) -> Nat:
    return 0 if k == 0 else (24 * val(h, low + p * (2 * (2 * (w // 2 // 2) + w % 2) + w // 2 % 2))
        + val(h, low + p * (2 * (2 * (w // 2 // 2) + w % 2 * (w // 2 % 2)) + w % 2 * (w // 2 % 2)))
        + win(h, k - 1, low + p * (w % 2), p * 2, w // 2))

assert 0 < unit() and 0 < slope()
assert all(tab(min(h, 2), w) <= top() and val(h, w) <= val(h + 1, w) and all(w + h == 0 or
    win(h, 19, 0, 1, w) + 24 * val(h - b + w // 524288, w % 524288 + 524288 * b)
    + val(h - b + w // 524288 * b, w % 524288 + 524288 * (w // 524288 * b))
    + 24 * val(h + w // 524288, 2 * (w % 524288) + 1) + val(h + w // 524288, 2 * (w % 524288))
    + (24 * val(h - b, w // 2 + 524288 * b) + val(h, w - 1) if w % 2 == 1 else 25 * val(h, w))
    + (2 - b) * val(h - 1, w) + unit() <= (552 - b) * val(h, w)
    for b in range(min(h + 1, 2))) for w in range(1048576) for h in range(4))

# It is at most V0 * exp(rate) ** holes.
def rate() -> Real: ...
def theta() -> Real: ...
assert 0 < rate() and exp(rate()) < theta()
V0 = slope() / unit() / rate() * exp(top() * rate() / slope() - 1)


# ---- 2. The measure. Index 0 is the point mass on the configuration without holes.

def size_n() -> Nat: ...
n = size_n()
def A0(a: Nat, j: Nat, i: Nat) -> Nat: ...
def A1(a: Nat, j: Nat, i: Nat) -> Nat: ...
def A2(a: Nat, j: Nat, i: Nat) -> Nat: ...
def Astep(a: Nat, j: Nat) -> Real: ...
def beta(i: Nat) -> Real: ...
def tau(i: Nat) -> Real: ...

# A name that ends in t is a transpose.
@table(2, n, n)
def At(a: Nat, j: Nat, i: Nat) -> Real:
    return signed(A0(a, j, i), A1(a, j, i), A2(a, j, i)) * Astep(a, j)

@table(2, n, n)
def Xt(a: Nat, j: Nat, i: Nat) -> Real:
    return signed(A0(a + 2, j, i), A1(a + 2, j, i), A2(a + 2, j, i)) * Astep(a + 2, j)

@table(2, n, n)
def A(a: Nat, i: Nat, j: Nat) -> Real:
    return At(a, j, i)

@table(2, n, n)
def X(a: Nat, i: Nat, j: Nat) -> Real:
    return Xt(a, j, i)

assert 0 < n and all(A(0, 0, i) == delta(i) and A(0, i, 0) == delta(i) and A(1, i, 0) == 0
    and X(0, i, 0) == 0 and X(1, i, 0) == 0 and 0 < tau(i) for i in range(n))

# Sums over words, from the tail (s = 0) or from the tip (s = 1). Appending the letter a to a word of
# class k gives a word of class nx(s, a, k), and divides its weight by r(s, a, k). The empty word has class 0.
def classes() -> Nat: ...
nc = classes()
def nx(s: Nat, a: Nat, k: Nat) -> Nat: ...
def r(s: Nat, a: Nat, k: Nat) -> Real: ...
def Q(s: Nat, k: Nat) -> Real: ...
def G0(s: Nat, k: Nat, t: Nat) -> Nat: ...
def G1(s: Nat, k: Nat, t: Nat) -> Nat: ...
def G2(s: Nat, k: Nat, t: Nat) -> Nat: ...
def Gstep() -> Real: ...
def Gdiag(s: Nat, k: Nat, i: Nat) -> Real: ...
def Gtop(s: Nat) -> Real: ...

def Glow(s: Nat, k: Nat, i: Nat, j: Nat) -> Real:
    t = i * (i - 1) // 2 + j
    return Gdiag(s, k, i) if i == j else signed(G0(s, k, t), G1(s, k, t), G2(s, k, t)) * Gstep()

@table(2, nc, n, n)
def G(s: Nat, k: Nat, i: Nat, j: Nat) -> Real:
    return Glow(s, k, max(i, j), min(i, j))

@table(2, 2, n, n)
def B(s: Nat, a: Nat, i: Nat, j: Nat) -> Real:
    return 0 if i == 0 else A(a, j, i) if s == 0 else tau(i) * A(a, i, j) / tau(j)

def source(s: Nat, i: Nat) -> Real:
    return delta(i) if s == 0 else tau(i) * beta(i)

@table(2, nc, 2)
def used(s: Nat, l: Nat, a: Nat) -> Nat:
    return sum(1 if nx(s, a, k) == l else 0 for k in range(nc))

@table(2, nc, 2, n, n)
def H(s: Nat, l: Nat, a: Nat, i: Nat, j: Nat) -> Real:
    return sum(r(s, a, k) * G(s, k, i, j) if nx(s, a, k) == l else 0 for k in range(nc))

@table(2, nc, 2, n, n)
def BH(s: Nat, l: Nat, a: Nat, i: Nat, j: Nat) -> Real:
    return 0 if used(s, l, a) == 0 else sum(B(s, a, i, k) * H(s, l, a, j, k) for k in range(n))

@table(2, nc, 2, n, n)
def BHB(s: Nat, l: Nat, a: Nat, i: Nat, j: Nat) -> Real:
    return 0 if i < j else 0 if used(s, l, a) == 0 else sum(BH(s, l, a, i, k) * B(s, a, j, k) for k in range(n))

assert 0 < nc and all(0 <= Q(s, l) and all(nx(s, a, l) < nc and 0 < r(s, a, l) for a in range(2))
    and delta(l) + sum((theta() ** a) ** 2 / r(s, a, k) * Q(s, k) if nx(s, a, k) == l else 0
                       for a in range(2) for k in range(nc)) <= Q(s, l)
    for s in range(2) for l in range(nc))

def slack(s: Nat, l: Nat, i: Nat, j: Nat) -> Real:
    return (G(s, l, i, j) - delta(l) * (source(s, i) * source(s, j))
        - BHB(s, l, 0, max(i, j), min(i, j)) - BHB(s, l, 1, max(i, j), min(i, j)))

# One loop over both s = t % 2 and l = t // 2, so that the cores share whole matrices.
assert all(psd(n, lambda i, j: G(t % 2, t // 2, i, j)) and psd(n, lambda i, j: slack(t % 2, t // 2, i, j))
    and (2 <= t or psd(n, lambda i, j: (Gtop(t) if i == j else 0) - sum(G(t, k, i, j) for k in range(nc))))
    for t in range(2 * nc))

def gain(s: Nat) -> Real:
    return sqrt(sum(Q(s, k) for k in range(nc))) * sqrt(Gtop(s))

@table(2, n, n)
def AA(a: Nat, i: Nat, j: Nat) -> Real:
    return sum(A(a, i, k) * At(1 - a, j, k) for k in range(n))

def E(a: Nat, b: Nat, i: Nat, j: Nat) -> Real:
    return (sum(A(a, i, k) * Xt(b, j, k) for k in range(n)) - sum(X(a, i, k) * At(b, j, k) for k in range(n))
        + ((0 if a == 1 else AA(0, i, j) + AA(1, i, j)) if a == b else 24 * AA(b, i, j) - 25 * AA(a, i, j)))

@table(n)
def Abeta(i: Nat) -> Real:
    return sum(A(1, i, k) * beta(k) for k in range(n))

def e(a: Nat, i: Nat) -> Real:
    return (sum(A(a, i, k) * (24 * Abeta(k) - 25 * beta(k)) for k in range(n)) - sum(X(a, i, k) * beta(k) for k in range(n))
        + (24 * beta(i) - 25 * Abeta(i) if a == 1 else beta(i) + Abeta(i)))

strong = show(gain(0) * sum(theta() ** a * (sqrt(sum(e(a, i) ** 2 for i in range(n))) + gain(1) * sum(
    theta() ** b * sqrt(sum((E(a, b, i, j) / tau(j)) ** 2 for i in range(n) for j in range(n)))
    for b in range(2))) for a in range(2)))

def y(i: Nat) -> Real: ...
mass = show(1 - gain(0) * sqrt(sum(
    (beta(i) + sum(A(a, i, k) * y(k) for a in range(2) for k in range(n)) - y(i) - delta(i)) ** 2 for i in range(n))))


# ---- 3. The corrector. Index 0 is the constant function.

def size_m() -> Nat: ...
m = size_m()
def C0(a: Nat, i: Nat, j: Nat) -> Nat: ...
def C1(a: Nat, i: Nat, j: Nat) -> Nat: ...
def C2(a: Nat, i: Nat, j: Nat) -> Nat: ...
def Cstep(a: Nat, i: Nat) -> Real: ...
def zpart(t: Nat, i: Nat) -> Real: ...
def vpart(t: Nat) -> Real: ...
def om(i: Nat) -> Real: ...

def z(i: Nat) -> Real:
    return zpart(0, i) + zpart(1, i)

v0 = show(vpart(0) + vpart(1))

@table(2, m, m)
def C(a: Nat, i: Nat, j: Nat) -> Real:
    return signed(C0(a, i, j), C1(a, i, j), C2(a, i, j)) * Cstep(a, i)

@table(2, m, m)
def Y(a: Nat, i: Nat, j: Nat) -> Real:
    return signed(C0(a + 2, i, j), C1(a + 2, i, j), C2(a + 2, i, j)) * Cstep(a + 2, i)

@table(2, m, m)
def Ct(a: Nat, j: Nat, i: Nat) -> Real:
    return C(a, i, j)

@table(2, m, m)
def Yt(a: Nat, j: Nat, i: Nat) -> Real:
    return Y(a, i, j)

@table(3, m, m)
def CC(t: Nat, i: Nat, j: Nat) -> Real:
    return sum(C(t // 2, i, k) * Ct(t % 2, j, k) for k in range(m))

@table(2, 2, m, m)
def Ft(a: Nat, b: Nat, j: Nat, i: Nat) -> Real:
    return (sum(C(a, i, k) * Yt(b, j, k) for k in range(m)) - sum(Y(a, i, k) * Ct(b, j, k) for k in range(m))
        + (0 if a == b else 24 * CC(2 * b + a, i, j) + CC(0, i, j) - 25 * CC(2 * a + b, i, j)))

assert 0 < m and all(C(0, i, 0) == delta(i) and Y(0, i, 0) == 0 and 0 < om(i) and all(
    C(a, 0, i) == delta(i) and all(Ft(a, b, i, 0) == 0 for b in range(2)) for a in range(2)) for i in range(m))

@table(2, m)
def zC(a: Nat, j: Nat) -> Real:
    return sum(z(k) * C(a, k, j) for k in range(m))

@table(2, m)
def f(a: Nat, j: Nat) -> Real:
    return (sum((24 * zC(1, k) + zC(0, k) - 25 * z(k)) * C(a, k, j) for k in range(m)) + sum(z(k) * Y(a, k, j) for k in range(m))
        + ((real(1) if a == 1 else 25) - v0) * delta(j) + (24 * z(j) + zC(0, j) - 25 * zC(1, j) if a == 1 else 0))

# The automaton's state stays in a ball of radius rho, and its error, divided by om, in one of radius eps * rho.
def rho() -> Real: ...
def eps() -> Real: ...
def kr(a: Nat) -> Real: ...
def kl(a: Nat) -> Real: ...
def big() -> Real: ...
assert 1 <= rho() and 0 <= eps() and all(0 <= kr(a) and 0 <= kl(a) and kl(a) <= 1 for a in range(2))

@table(2, 4, m, m)
def Mt(a: Nat, t: Nat, j: Nat, i: Nat) -> Real:
    return Ft(a, t, j, i) / om(i) if t < 2 else Ct(a, j, i) if t == 2 else Ct(a, j, i) / om(i)

def Mtop(a: Nat, t: Nat, i: Nat) -> Real:
    return (((1 - kl(a)) * eps()) ** 2 if t < 2 else kr(a) + (1 - kr(a)) * rho() ** 2 * delta(i) if t == 2
        else (kl(a) / om(i)) ** 2 + big() * delta(i))

@table(2, 4, m, m)
def MM(a: Nat, t: Nat, i: Nat, j: Nat) -> Real:
    return 0 if i < j else sum(Mt(a, t, i, k) * Mt(a, t, j, k) for k in range(m))

assert all(psd(m, lambda i, j: (Mtop(t % 2, t // 2, i) if i == j else 0) - MM(t % 2, t // 2, max(i, j), min(i, j)))
    for t in range(8))

def ftop() -> Real: ...
assert all(sqrt(sum(f(a, j) ** 2 for j in range(m))) <= ftop() for a in range(2))
weak = show(eps() * rho() * sqrt(sum((z(j) * om(j)) ** 2 for j in range(m))) + ftop() * rho())


# ---- 4. The mean drift, from approximate solutions Z and W of two adjoint equations.

def Z0(t: Nat, i: Nat, j: Nat) -> Nat: ...
def Z1(t: Nat, i: Nat, j: Nat) -> Nat: ...
def Z2(t: Nat, i: Nat, j: Nat) -> Nat: ...
def Zstep(t: Nat, j: Nat) -> Real: ...

@table(m, n)
def Zt(j: Nat, i: Nat) -> Real:
    return signed(Z0(0, i, j), Z1(0, i, j), Z2(0, i, j)) * Zstep(0, j)

@table(n, m)
def W(i: Nat, j: Nat) -> Real:
    return signed(Z0(1, i, j), Z1(1, i, j), Z2(1, i, j)) * Zstep(1, j)

@table(2, n, m)
def AZ(a: Nat, i: Nat, j: Nat) -> Real:
    return sum(A(a, i, k) * Zt(j, k) for k in range(n))

def RZ(i: Nat, j: Nat) -> Real:
    return beta(i) * z(j) + sum(AZ(a, i, k) * Ct(a, j, k) for a in range(2) for k in range(m)) - Zt(j, i)

@table(2, m, n)
def Ut(b: Nat, j: Nat, i: Nat) -> Real:
    return (beta(i) * f(b, j) + sum(AZ(a, i, k) * Ft(a, b, j, k) for a in range(2) for k in range(m))
        + sum(W(i, k) * Ct(b, j, k) for k in range(m)))

def RW(i: Nat, j: Nat) -> Real:
    return sum(A(b, i, k) * Ut(b, j, k) for b in range(2) for k in range(n)) - W(i, j)

first = show(gain(0) * (eps() * rho() * sqrt(sum((RZ(i, j) * om(j)) ** 2 for i in range(n) for j in range(m)))
    + rho() * sqrt(sum(RW(i, j) ** 2 for i in range(n) for j in range(m)))))

err = show((first + weak * V0 * strong) / (mass - V0 * strong))
assert V0 * strong < mass and err < v0
assert 9.034983319542450629 <= v0 - err
assert v0 + err <= 9.034983319542450642
```

The certificate's arrays, by value or by size: rank = 150; near: 2048 × 150; far: 1536 × 150; nearsum: 2048; farsum: 1536; unit = 1549367681; slope = 4294967296; top = 134909912351; A0: 4 × 551 × 551; A1: 4 × 551 × 551; A2: 4 × 551 × 551; size_n = 551; Astep: 4 × 551; beta: 551; tau: 551; theta = 1.02; rate = 0.01980262629617973; G0: 2 × 5 × 151525; G1: 2 × 5 × 151525; G2: 2 × 5 × 151525; classes = 5; nx = [[[1, 1, 1, 2, 3], [1, 3, 3, 4, 4]], [[3, 1, 1, 2, 1], [0, 2, 3, 0, 1]]]; r: 2 × 2 × 5; Q: 2 × 5; Gstep = 3.814697265625e-06; Gdiag: 2 × 5 × 551; Gtop = [1.0043866699521804, 1.07418615878653]; y: 551; C0: 4 × 691 × 691; C1: 4 × 691 × 691; C2: 4 × 691 × 691; size_m = 691; Cstep: 4 × 691; zpart: 2 × 691; Z0: 2 × 551 × 691; Z1: 2 × 551 × 691; Z2: 2 × 551 × 691; om: 691; rho = 4.12683645957179; eps = 4.826835302864962e-13; kr = [0.9979986475660578, 0.9429515197947613]; kl = [0.8950026460591902, 0.9725630148285793]; big = 1.361129467683754e+39; ftop = 4.884718369868457e-15; Zstep: 2 × 691; vpart = [9.03498331954245, 8.153658231441552e-16].

The calls to `show` printed:

```text
[3.152524266410706588657965e-8 +/- 2.88e-33]
[0.9999999999664801966404439 +/- 2.24e-26]
[9.034983319542450635371282 +/- 2.52e-25]
[2.012090985381355088156337e-12 +/- 8.67e-38]
[8.073060532960439649246261e-20 +/- 2.96e-35]
[6.165398116594876115355059e-18 +/- 2.96e-35]
```

## Proof for the lower bound

Comments that start with `-->` or `/->` are Lean's own output: what is new in the first goal and its hypotheses before the next tactic, apart from very long entries. In them, … is a subterm that hasn't changed since that goal or hypothesis was last shown.

```lean
section -- F.Gen


/-! Half-line configurations, coded as natural numbers: bit `i` is set if site `i` is a hole.
`gen` is the generator of the process seen from its rightmost particle. -/

namespace Front
noncomputable section

def cons (a : Bool) (η : ℕ) : ℕ := 2 * η + a.toNat
def hd (η : ℕ) : Bool := η % 2 = 1
def tl (η : ℕ) : ℕ := η / 2

@[simp] theorem hd_cons (a : Bool) (η : ℕ) : hd (cons a η) = a := by
  cases a <;> simp [hd, cons]
@[simp] theorem tl_cons (a : Bool) (η : ℕ) : tl (cons a η) = η := by
  cases a <;> simp [tl, cons]
  --> ⊢ (2 * η + 1) / 2 = η
  omega
@[simp] theorem cons_hd_tl (η : ℕ) : cons (hd η) (tl η) = η := by
  by_cases h : η % 2 = 1 <;> simp [hd, tl, cons, h] <;> omega
@[simp] theorem cons_false_zero : cons false 0 = 0 := rfl
@[simp] theorem hd_zero : hd 0 = false := rfl
@[simp] theorem tl_zero : tl 0 = 0 := rfl
@[simp] theorem cons_eq_zero {a : Bool} {η : ℕ} : cons a η = 0 ↔ a = false ∧ η = 0 := by
  cases a <;> simp [cons]

theorem exists_cons (η : ℕ) : ∃ a ζ, η = cons a ζ := ⟨_, _, (cons_hd_tl η).symm⟩

@[elab_as_elim] theorem cons_ind {P : ℕ → Prop} (zero : P 0)
    (cons : ∀ a η, P η → P (cons a η)) (η : ℕ) : P η := by
  induction η using Nat.strong_induction_on with
  | _ η ih =>
    --> ih : ∀ m < η, P m
    by_cases h : η = 0
    --> h : η = 0
    · exact h ▸ zero
    --> h : ¬η = 0
    · simpa using cons (hd η) (tl η) (ih _ (by unfold tl; /-> ⊢ η / 2 < η -/ omega))

def fold {α : Type} (z : α) (f : Bool → ℕ → α → α) (η : ℕ) : α :=
  if η = 0 then z else f (hd η) (tl η) (fold z f (tl η))
decreasing_by unfold tl; omega

@[simp] theorem fold_zero {α : Type} (z : α) (f : Bool → ℕ → α → α) : fold z f 0 = z := by
  rw [fold, if_pos rfl]

theorem fold_cons {α : Type} {z : α} {f : Bool → ℕ → α → α} (h : f false 0 z = z) (a : Bool)
    (η : ℕ) : fold z f (cons a η) = f a η (fold z f η) := by
  rw [fold]
  --> ⊢ (if cons a η = 0 then z else f (hd (cons a η)) (tl (cons a η)) (fold z f (tl (cons a η)))) = f a η (fold z f η)
  split_ifs with h0
  --> h0 : cons a η = 0  ⊢ z = f a η (fold z f η)
  · obtain ⟨rfl, rfl⟩ := cons_eq_zero.1 h0
    --> h0 : cons false 0 = 0  ⊢ z = f false 0 (fold z f 0)
    simp [h]
  --> h0 : ¬cons a η = 0
  --> ⊢ f (hd (cons a η)) (tl (cons a η)) (fold z f (tl (cons a η))) = f a η (fold z f η)
  · simp

def holes (η : ℕ) : ℕ := fold 0 (fun a _ n => n + a.toNat) η

@[simp] theorem holes_zero : holes 0 = 0 := fold_zero _ _
@[simp] theorem holes_cons (a : Bool) (η : ℕ) : holes (cons a η) = holes η + a.toNat :=
  fold_cons rfl _ _

theorem holes_eq_zero {η : ℕ} : holes η = 0 ↔ η = 0 := by
  induction η using cons_ind with
  --> ⊢ holes 0 = 0 ↔ 0 = 0
  | zero => simp
  --> a : Bool;  ih : holes η = 0 ↔ η = 0  ⊢ holes (cons a η) = 0 ↔ cons a η = 0
  | cons a η ih => simp [ih, and_comm]

/-- The generator of the first pair of sites. -/
def bond (φ : ℕ → ℝ) (a b : Bool) (η : ℕ) : ℝ :=
  24 * φ (cons b (cons a η)) + φ (cons (a && b) (cons (a && b) η)) - 25 * φ (cons a (cons b η))

@[simp] theorem bond_self (φ : ℕ → ℝ) (a : Bool) (η : ℕ) : bond φ a a η = 0 := by
  simp [bond]; /-> ⊢ 24 * φ (cons a (cons a η)) + φ (cons a (cons a η)) - 25 * φ (cons a (cons a η)) = 0 -/ ring

/-- The generator of all pairs of sites of the half-line. -/
def bulk (φ : ℕ → ℝ) (η : ℕ) : ℝ :=
  fold (fun _ => (0 : ℝ)) (fun a η r φ => bond φ a (hd η) (tl η) + r fun ζ => φ (cons a ζ)) η φ

@[simp] theorem bulk_zero (φ : ℕ → ℝ) : bulk φ 0 = 0 := by simp [bulk]

theorem bulk_cons (φ : ℕ → ℝ) (a : Bool) (η : ℕ) :
    bulk φ (cons a η) = bond φ a (hd η) (tl η) + bulk (fun ζ => φ (cons a ζ)) η := by
  unfold bulk
  --> ⊢ fold (fun x => 0) (fun a η r φ => bond φ a (hd η) (tl η) + r fun ζ => φ (cons a ζ)) (cons a η) φ = bond φ a (hd η) (tl η) + fold (fun x => 0) (fun a η r φ => bond φ a (hd η) (tl η) + r fun ζ => φ (cons a ζ)) η fun ζ => φ (cons a ζ)
  rw [fold_cons (by simp)]

/-- The generator of the two pairs that contain the rightmost particle. -/
def edge (φ : ℕ → ℝ) (η : ℕ) : ℝ :=
  24 * φ (cons true η) + φ (cons false η) - 25 * φ η
    + if hd η then 24 * φ (tl η) + φ (cons false (tl η)) - 25 * φ η else 0

def gen (φ : ℕ → ℝ) (η : ℕ) : ℝ := bulk φ η + edge φ η

/-- The drift of the rightmost particle. -/
def speed (η : ℕ) : ℝ := if hd η then 1 else 25

theorem bulk_lin (s t : ℝ) (φ ψ : ℕ → ℝ) (η : ℕ) :
    bulk (fun ζ => s * φ ζ + t * ψ ζ) η = s * bulk φ η + t * bulk ψ η := by
  induction η using cons_ind generalizing φ ψ with
  --> ⊢ bulk (fun ζ => s * φ ζ + t * ψ ζ) 0 = s * bulk φ 0 + t * bulk ψ 0
  | zero => simp
  --> a : Bool;  ih : ∀ (φ ψ : ℕ → ℝ), bulk (fun ζ => s * φ ζ + t * ψ ζ) η = s * bulk φ η + t * bulk ψ η
  --> ⊢ bulk (fun ζ => s * φ ζ + t * ψ ζ) (cons a η) = s * bulk φ (cons a η) + t * bulk ψ (cons a η)
  | cons a η ih => simp only [bulk_cons, ih, bond]; ring

@[simp] theorem bulk_const (c : ℝ) (η : ℕ) : bulk (fun _ => c) η = 0 := by
  induction η using cons_ind with
  --> ⊢ bulk (fun x => c) 0 = 0
  | zero => simp
  --> a : Bool;  ih : bulk (fun x => c) η = 0  ⊢ bulk (fun x => c) (cons a η) = 0
  | cons a η ih => simp only [bulk_cons, ih, bond]; /-> ⊢ 24 * c + c - 25 * c + 0 = 0 -/ ring

theorem bulk_sub_const (φ : ℕ → ℝ) (c : ℝ) (η : ℕ) : bulk (fun ζ => φ ζ - c) η = bulk φ η := by
  simpa [sub_eq_add_neg] using bulk_lin 1 1 φ (fun _ => -c) η

theorem gen_lin (s t : ℝ) (φ ψ : ℕ → ℝ) (η : ℕ) :
    gen (fun ζ => s * φ ζ + t * ψ ζ) η = s * gen φ η + t * gen ψ η := by
  simp only [gen, edge, bulk_lin]
  split_ifs <;> ring

theorem gen_add (φ ψ : ℕ → ℝ) (η : ℕ) : gen (fun ζ => φ ζ + ψ ζ) η = gen φ η + gen ψ η := by
  simpa using gen_lin 1 1 φ ψ η

theorem gen_sub (φ ψ : ℕ → ℝ) (η : ℕ) : gen (fun ζ => φ ζ - ψ ζ) η = gen φ η - gen ψ η := by
  simpa [sub_eq_add_neg] using gen_lin 1 (-1) φ ψ η

theorem gen_mul (s : ℝ) (φ : ℕ → ℝ) (η : ℕ) : gen (fun ζ => s * φ ζ) η = s * gen φ η := by
  simpa using gen_lin s 0 φ φ η

@[simp] theorem gen_const (c : ℝ) (η : ℕ) : gen (fun _ => c) η = 0 := by
  simp only [gen, edge, bulk_const]
  --> ⊢ 0 + (24 * c + c - 25 * c + if hd η = true then 24 * c + c - 25 * c else 0) = 0
  split_ifs <;> ring

theorem bulk_pos (η : ℕ) : ∃ R : ℝ, 0 ≤ R ∧ ∀ φ : ℕ → ℝ, (∀ ζ, 0 ≤ φ ζ) → 0 ≤ bulk φ η + R * φ η := by
  induction η using cons_ind with
  --> ⊢ ∃ R, 0 ≤ R ∧ ∀ (φ : ℕ → ℝ), (∀ (ζ : ℕ), 0 ≤ φ ζ) → 0 ≤ bulk φ 0 + R * φ 0
  | zero => exact ⟨0, by simp⟩
  | cons a η ih =>
    --> a : Bool;  ih : ∃ R, 0 ≤ R ∧ ∀ (φ : ℕ → ℝ), (∀ (ζ : ℕ), 0 ≤ φ ζ) → 0 ≤ bulk φ η + R * φ η
    --> ⊢ ∃ R, 0 ≤ R ∧ ∀ (φ : ℕ → ℝ), (∀ (ζ : ℕ), 0 ≤ φ ζ) → 0 ≤ bulk φ (cons a η) + R * φ (cons a η)
    obtain ⟨R, h0, h⟩ := ih
    --> R : ℝ;  h0 : 0 ≤ R;  h : ∀ (φ : ℕ → ℝ), (∀ (ζ : ℕ), 0 ≤ φ ζ) → 0 ≤ bulk φ η + R * φ η
    refine ⟨R + 25, by linarith, fun φ hφ => ?_⟩
    --> φ : ℕ → ℝ;  hφ : ∀ (ζ : ℕ), 0 ≤ φ ζ  ⊢ 0 ≤ bulk φ (cons a η) + (R + 25) * φ (cons a η)
    have := h (fun ζ => φ (cons a ζ)) fun _ => hφ _
    --> this : 0 ≤ bulk (fun ζ => φ (cons a ζ)) η + R * φ (cons a η)
    simp only [bulk_cons, bond, cons_hd_tl]
    --> ⊢ 0 ≤ 24 * φ (cons (hd η) (cons a (tl η))) + φ (cons (a && hd η) (cons (a && hd η) (tl η))) - 25 * φ (cons a η) + bulk (fun ζ => φ (cons a ζ)) η + (R + 25) * φ (cons a η)
    linarith [hφ (cons (hd η) (cons a (tl η))), hφ (cons (a && hd η) (cons (a && hd η) (tl η)))]

theorem gen_pos (η : ℕ) : ∃ R : ℝ, 1 ≤ R ∧ ∀ φ : ℕ → ℝ, (∀ ζ, 0 ≤ φ ζ) → 0 ≤ gen φ η + R * φ η := by
  obtain ⟨R, h0, h⟩ := bulk_pos η
  --> R : ℝ;  h0 : 0 ≤ R;  h : ∀ (φ : ℕ → ℝ), (∀ (ζ : ℕ), 0 ≤ φ ζ) → 0 ≤ bulk φ η + R * φ η
  refine ⟨R + 50, by linarith, fun φ hφ => ?_⟩
  --> φ : ℕ → ℝ;  hφ : ∀ (ζ : ℕ), 0 ≤ φ ζ  ⊢ 0 ≤ gen φ η + (R + 50) * φ η
  unfold gen edge
  --> ⊢ 0 ≤ bulk φ η + (24 * φ (cons true η) + φ (cons false η) - 25 * φ η + if hd η = true then 24 * φ (tl η) + φ (cons false (tl η)) - 25 * φ η else 0) + (R + 50) * φ η
  split_ifs <;>
    linarith [h φ hφ, hφ η, hφ (cons true η), hφ (cons false η), hφ (tl η), hφ (cons false (tl η))]

theorem continuous_bulk (η : ℕ) : Continuous fun φ => bulk φ η := by
  induction η using cons_ind with
  --> ⊢ Continuous fun φ => bulk φ 0
  | zero => simp [continuous_const]
  | cons a η ih =>
    --> a : Bool;  ih : Continuous fun φ => bulk φ η  ⊢ Continuous fun φ => bulk φ (cons a η)
    simp only [bulk_cons, bond]
    --> ⊢ Continuous fun φ => 24 * φ (cons (hd η) (cons a (tl η))) + φ (cons (a && hd η) (cons (a && hd η) (tl η))) - 25 * φ (cons a (cons (hd η) (tl η))) + bulk (fun ζ => φ (cons a ζ)) η
    exact .add (by fun_prop) (ih.comp (by fun_prop))

theorem continuous_gen (η : ℕ) : Continuous fun φ => gen φ η := by
  refine (continuous_bulk η).add (g := fun φ => edge φ η) ?_
  --> ⊢ Continuous fun φ => edge φ η
  unfold edge
  --> ⊢ Continuous fun φ => 24 * φ (cons true η) + φ (cons false η) - 25 * φ η + if hd η = true then 24 * φ (tl η) + φ (cons false (tl η)) - 25 * φ η else 0
  split_ifs <;> fun_prop

theorem abs_bond_le {φ : ℕ → ℝ} {a b : Bool} {η : ℕ} {M : ℝ}
    (h : ∀ ζ, holes ζ ≤ holes (cons a (cons b η)) → |φ ζ| ≤ M) : |bond φ a b η| ≤ 50 * M := by
  have h1 := abs_le.1 (h (cons b (cons a η)) (by simp; /-> ⊢ holes η + a.toNat + b.toNat ≤ holes η + b.toNat + a.toNat -/ omega))
  --> h1 : -M ≤ φ (cons b (cons a η)) ∧ φ (cons b (cons a η)) ≤ M
  have h2 := abs_le.1 (h (cons (a && b) (cons (a && b) η)) (by cases a <;> cases b <;> simp))
  --> h2 : -M ≤ φ (cons (a && b) (cons (a && b) η)) ∧ φ (cons (a && b) (cons (a && b) η)) ≤ M
  have h3 := abs_le.1 (h _ le_rfl)
  --> h3 : -M ≤ φ (cons a (cons b η)) ∧ φ (cons a (cons b η)) ≤ M
  rw [bond, abs_le]
  --> ⊢ -(50 * M) ≤ 24 * φ (cons b (cons a η)) + φ (cons (a && b) (cons (a && b) η)) - 25 * φ (cons a (cons b η)) ∧ 24 * φ (cons b (cons a η)) + φ (cons (a && b) (cons (a && b) η)) - 25 * φ (cons a (cons b η)) ≤ 50 * M
  constructor <;> linarith [h1.1, h1.2, h2.1, h2.2, h3.1, h3.2]

theorem abs_bulk_le {φ : ℕ → ℝ} {η : ℕ} {M : ℝ} (h : ∀ ζ, holes ζ ≤ holes η → |φ ζ| ≤ M) :
    |bulk φ η| ≤ 100 * M * holes η := by
  have hM : 0 ≤ M := (abs_nonneg _).trans (h _ le_rfl)
  suffices |bulk φ η| + 50 * M * (hd η).toNat ≤ 100 * M * holes η from
    le_trans (le_add_of_nonneg_right (by positivity)) this
  induction η using cons_ind generalizing φ with
  --> h : ∀ (ζ : ℕ), holes ζ ≤ holes 0 → |φ ζ| ≤ M
  --> ⊢ |bulk φ 0| + 50 * M * ↑(hd 0).toNat ≤ 100 * M * ↑(holes 0)
  | zero => simp
  | cons a η ih =>
    --> a : Bool
    --> ih : ∀ {φ : ℕ → ℝ}, (∀ (ζ : ℕ), holes ζ ≤ holes η → |φ ζ| ≤ M) → |bulk φ η| + 50 * M * ↑(hd η).toNat ≤ 100 * M * ↑(holes η)
    --> h : ∀ (ζ : ℕ), holes ζ ≤ holes (cons a η) → |φ ζ| ≤ M
    --> ⊢ |bulk φ (cons a η)| + 50 * M * ↑(hd (cons a η)).toNat ≤ 100 * M * ↑(holes (cons a η))
    have h1 := ih (φ := fun ζ => φ (cons a ζ)) fun ζ hζ => h _ (by simpa)
    --> h1 : |bulk (fun ζ => φ (cons a ζ)) η| + 50 * M * ↑(hd η).toNat ≤ 100 * M * ↑(holes η)
    have h2 : |bond φ a (hd η) (tl η)| ≤ 50 * M := abs_bond_le (by rwa [cons_hd_tl])
    have h3 := abs_add_le (bond φ a (hd η) (tl η)) (bulk (fun ζ => φ (cons a ζ)) η)
    --> h3 : |bond φ a (hd η) (tl η) + bulk (fun ζ => φ (cons a ζ)) η| ≤ |bond φ a (hd η) (tl η)| + |bulk (fun ζ => φ (cons a ζ)) η|
    rw [bulk_cons]
    --> ⊢ |bond φ a (hd η) (tl η) + bulk (fun ζ => φ (cons a ζ)) η| + 50 * M * ↑(hd (cons a η)).toNat ≤ 100 * M * ↑(holes (cons a η))
    generalize hd η = b at *
    --> b : Bool;  ih : ∀ {φ : ℕ → ℝ}, … → |bulk φ η| + 50 * M * ↑b.toNat ≤ 100 * M * ↑(holes η)
    --> h1 : |bulk (fun ζ => φ (cons a ζ)) η| + 50 * M * ↑b.toNat ≤ 100 * M * ↑(holes η)
    --> h2 : |bond φ a b (tl η)| ≤ 50 * M
    --> h3 : |bond φ a b (tl η) + bulk (fun ζ => φ (cons a ζ)) η| ≤ |bond φ a b (tl η)| + |bulk (fun ζ => φ (cons a ζ)) η|
    --> ⊢ |bond φ a b (tl η) + bulk (fun ζ => φ (cons a ζ)) η| + 50 * M * ↑(hd (cons a η)).toNat ≤ 100 * M * ↑(holes (cons a η))
    cases a <;> cases b <;> simp at h1 ⊢ <;> linarith

/-- At most linear growth in the number of holes. -/
def Lin (φ : ℕ → ℝ) : Prop := ∃ C : ℝ, 0 ≤ C ∧ ∀ η, |φ η| ≤ C * (1 + holes η)

theorem Lin.lin {φ ψ : ℕ → ℝ} (hφ : Lin φ) (hψ : Lin ψ) (s t : ℝ) :
    Lin fun η => s * φ η + t * ψ η := by
  obtain ⟨C, h0, h⟩ := hφ
  --> C : ℝ;  h0 : 0 ≤ C;  h : ∀ (η : ℕ), |φ η| ≤ C * (1 + ↑(holes η))
  obtain ⟨D, h1, h'⟩ := hψ
  --> D : ℝ;  h1 : 0 ≤ D;  h' : ∀ (η : ℕ), |ψ η| ≤ D * (1 + ↑(holes η))
  refine ⟨|s| * C + |t| * D, by positivity, fun η => (abs_add_le _ _).trans ?_⟩
  --> η : ℕ  ⊢ |s * φ η| + |t * ψ η| ≤ (|s| * C + |t| * D) * (1 + ↑(holes η))
  rw [abs_mul, abs_mul, add_mul, mul_assoc, mul_assoc]
  --> ⊢ |s| * |φ η| + |t| * |ψ η| ≤ |s| * (C * (1 + ↑(holes η))) + |t| * (D * (1 + ↑(holes η)))
  gcongr
  --> ⊢ |φ η| ≤ C * (1 + ↑(holes η))
  exacts [h η, h' η]

theorem Lin.const (c : ℝ) : Lin fun _ => c :=
  ⟨|c|, abs_nonneg _, fun _ => le_mul_of_one_le_right (abs_nonneg _) (by simp)⟩

theorem Lin.mono {φ ψ : ℕ → ℝ} (hφ : Lin φ) (s t : ℝ) (h : ∀ η, |ψ η| ≤ s * φ η + t) : Lin ψ := by
  obtain ⟨C, h0, hC⟩ := hφ.lin (.const 1) s t
  --> C : ℝ;  h0 : 0 ≤ C;  hC : ∀ (η : ℕ), |(fun η => s * φ η + t * 1) η| ≤ C * (1 + ↑(holes η))
  exact ⟨C, h0, fun η => (h η).trans ((le_abs_self _).trans (by simpa using hC η))⟩

/-- Dominated by functions of arbitrarily small drift. -/
def Tame (φ : ℕ → ℝ) : Prop := ∀ ε > 0, ∃ W, Lin W ∧ ∀ η, |φ η| ≤ W η ∧ gen W η ≤ ε

theorem Tame.of_bounded {φ : ℕ → ℝ} {C : ℝ} (h : ∀ η, |φ η| ≤ C) : Tame φ :=
  fun ε hε => ⟨_, .const C, fun η => ⟨h η, by simpa using hε.le⟩⟩

theorem Tame.lin {φ ψ : ℕ → ℝ} (hφ : Tame φ) (hψ : Tame ψ) (s t : ℝ) :
    Tame fun η => s * φ η + t * ψ η := by
  intro ε hε
  --> ε : ℝ;  hε : ε > 0  ⊢ ∃ W, Lin W ∧ ∀ (η : ℕ), |(fun η => s * φ η + t * ψ η) η| ≤ W η ∧ gen W η ≤ ε
  obtain ⟨δ, h0, hδ⟩ := exists_pos_mul_lt hε (|s| + |t|)
  --> δ : ℝ;  h0 : 0 < δ;  hδ : (|s| + |t|) * δ < ε
  obtain ⟨W, hW, h⟩ := hφ δ h0
  --> W : ℕ → ℝ;  hW : Lin W;  h : ∀ (η : ℕ), |φ η| ≤ W η ∧ gen W η ≤ δ
  obtain ⟨W', hW', h'⟩ := hψ δ h0
  --> W' : ℕ → ℝ;  hW' : Lin W';  h' : ∀ (η : ℕ), |ψ η| ≤ W' η ∧ gen W' η ≤ δ
  refine ⟨_, hW.lin hW' |s| |t|, fun η => ⟨(abs_add_le _ _).trans ?_, le_trans ?_ hδ.le⟩⟩
  --> η : ℕ  ⊢ |s * φ η| + |t * ψ η| ≤ |s| * W η + |t| * W' η
  · rw [abs_mul, abs_mul]
    --> ⊢ |s| * |φ η| + |t| * |ψ η| ≤ |s| * W η + |t| * W' η
    gcongr
    --> ⊢ |φ η| ≤ W η
    exacts [(h η).1, (h' η).1]
  --> η : ℕ  ⊢ gen (fun η => |s| * W η + |t| * W' η) η ≤ (|s| + |t|) * δ
  · rw [gen_lin, add_mul]
    --> ⊢ |s| * gen W η + |t| * gen W' η ≤ |s| * δ + |t| * δ
    gcongr
    --> ⊢ gen W η ≤ δ
    exacts [(h η).2, (h' η).2]

end
end Front

end

section -- F.Ell


/-! Sums over all words of products of two matrices, bounded by a family of ellipsoids. -/

namespace Front
open Finset Matrix Filter Topology
noncomputable section

variable {ι J : Type} [Fintype ι] [Fintype J]

def nrm (v : ι → ℝ) : ℝ := √(∑ i, v i ^ 2)

def fro (M : Matrix J ι ℝ) : ℝ := √(∑ j, ∑ i, M j i ^ 2)

def qf (G : Matrix ι ι ℝ) (y : ι → ℝ) : ℝ := y ⬝ᵥ G *ᵥ y

theorem nrm_nonneg (v : ι → ℝ) : 0 ≤ nrm v := Real.sqrt_nonneg _

theorem nrm_sq (v : ι → ℝ) : nrm v ^ 2 = ∑ i, v i ^ 2 := Real.sq_sqrt (by positivity)

theorem abs_dot_le (v w : ι → ℝ) : |v ⬝ᵥ w| ≤ nrm v * nrm w := by
  rw [nrm, nrm, ← Real.sqrt_mul (by positivity)]
  exact Real.abs_le_sqrt (sum_mul_sq_le_sq_mul_sq _ _ _)

theorem abs_le_nrm (v : ι → ℝ) (i : ι) : |v i| ≤ nrm v :=
  Real.abs_le_sqrt (single_le_sum (f := fun i => v i ^ 2) (fun _ _ => sq_nonneg _) (mem_univ i))

theorem nrm_add_le (v w : ι → ℝ) : nrm (v + w) ≤ nrm v + nrm w := by
  refine Real.sqrt_le_iff.2 ⟨add_nonneg (nrm_nonneg _) (nrm_nonneg _), ?_⟩
  simp only [Pi.add_apply, add_sq, nrm_sq, sum_add_distrib, mul_assoc, ← mul_sum]
  gcongr
  exact (le_abs_self _).trans (abs_dot_le v w)

theorem nrm_mulVec_le (M : Matrix J ι ℝ) (v : ι → ℝ) : nrm (M *ᵥ v) ≤ fro M * nrm v := by
  rw [nrm, nrm, fro, ← Real.sqrt_mul (by positivity), sum_mul]
  --> ⊢ √(∑ i, (M *ᵥ v) i ^ 2) ≤ √(∑ i, (∑ i_1, M i i_1 ^ 2) * ∑ i, v i ^ 2)
  gcongr
  --> i : J;  a✝ : i ∈ univ  ⊢ (M *ᵥ v) i ^ 2 ≤ (∑ i_1, M i i_1 ^ 2) * ∑ i, v i ^ 2
  exact sum_mul_sq_le_sq_mul_sq _ _ _

theorem sum_sqrt_le {κ : Type} [Fintype κ] {u v : κ → ℝ} {a b : ℝ} (hu : ∀ k, 0 ≤ u k)
    (hv : ∀ k, 0 ≤ v k) (ha : 0 ≤ a) (hb : 0 ≤ b) :
    √a * √b + ∑ k, √(u k) * √(v k) ≤ √(a + ∑ k, u k) * √(b + ∑ k, v k) := by
  simpa using Real.sum_sqrt_mul_sqrt_le (f := fun k : Option κ => k.elim a u)
    (g := fun k => k.elim b v) univ (fun k => k.rec ha hu) fun k => k.rec hb hv

/-- The sum over words `w` of `θ ^ holes w * nrm (M * B w * x)` is at most `c * fro (M * D)`. -/
def Sums (θ : ℝ) (B : Bool → Matrix ι ι ℝ) (x : ι → ℝ) (c : ℝ) (D : Matrix ι ι ℝ) : Prop :=
  ∀ (J : Type) [Fintype J], ∃ N : Matrix J ι ℝ → ℝ, ∀ M, 0 ≤ N M ∧ N M ≤ c * fro (M * D) ∧
    nrm (M *ᵥ x) + ∑ a : Bool, θ ^ a.toNat * N (M * B a) ≤ N M

variable {θ c : ℝ} {B : Bool → Matrix ι ι ℝ} {x : ι → ℝ} {D : Matrix ι ι ℝ}

theorem Sums.of_classes [DecidableEq ι] {κ : Type} [Fintype κ] [DecidableEq κ] (hθ : 0 ≤ θ)
    (G : κ → (ι → ℝ) → ℝ) (Q : κ → ℝ) (nx : Bool → κ → κ) (p : Bool → κ → ℝ) (k0 : κ) (g : ℝ)
    (G0 : ∀ k y, 0 ≤ G k y) (Q0 : ∀ k, 0 ≤ Q k) (p0 : ∀ a k, 0 < p a k)
    (hG : ∀ l y, (if l = k0 then (y ⬝ᵥ x) ^ 2 else 0)
      + ∑ a, ∑ k, (if nx a k = l then G k (y ᵥ* B a) / p a k else 0) ≤ G l y)
    (hQ : ∀ l, (if l = k0 then 1 else 0)
      + ∑ a : Bool, ∑ k, (if nx a k = l then (θ ^ a.toNat) ^ 2 * p a k * Q k else 0) ≤ Q l)
    (hg : ∀ y, ∑ k, G k y ≤ g * ∑ i, y i ^ 2) : Sums θ B x (√(∑ k, Q k) * √g) 1 := by
  intro J _
  --> J : Type
  --> ⊢ ∃ N, ∀ (M : Matrix J ι ℝ), 0 ≤ N M ∧ N M ≤ √(∑ k, Q k) * √g * fro (M * 1) ∧ nrm (M *ᵥ x) + ∑ a, θ ^ a.toNat * N (M * B a) ≤ N M
  have S0 (k) (M : Matrix J ι ℝ) : 0 ≤ ∑ j, G k (M j) := sum_nonneg fun _ _ => G0 _ _
  refine ⟨fun M => ∑ k, √(Q k) * √(∑ j, G k (M j)), fun M => ⟨by positivity, ?_, ?_⟩⟩
  --> M : Matrix J ι ℝ  ⊢ (fun M => ∑ k, √(Q k) * √(∑ j, G k (M j))) M ≤ √(∑ k, Q k) * √g * fro (M * 1)
  · refine (Real.sum_sqrt_mul_sqrt_le _ Q0 (S0 · M)).trans ?_
    --> ⊢ √(∑ i, Q i) * √(∑ i, ∑ j, G i (M j)) ≤ √(∑ k, Q k) * √g * fro (M * 1)
    rw [Matrix.mul_one, mul_assoc, fro, ← Real.sqrt_mul' g (by positivity), sum_comm, mul_sum]
    --> ⊢ √(∑ i, Q i) * √(∑ y, ∑ x, G x (M y)) ≤ √(∑ k, Q k) * √(∑ i, g * ∑ i_1, M i i_1 ^ 2)
    gcongr
    --> y : J;  a✝ : y ∈ univ  ⊢ ∑ x, G x (M y) ≤ g * ∑ i, M y i ^ 2
    exact hg _
  --> M : Matrix J ι ℝ
  --> ⊢ nrm (M *ᵥ x) + ∑ a, θ ^ a.toNat * (fun M => ∑ k, √(Q k) * √(∑ j, G k (M j))) (M * B a) ≤ (fun M => ∑ k, √(Q k) * √(∑ j, G k (M j))) M
  refine le_of_eq_of_le ?_ (sum_le_sum fun l _ => (sum_sqrt_le (a := if l = k0 then 1 else 0)
    (b := if l = k0 then ∑ j, (M *ᵥ x) j ^ 2 else 0)
    (u := fun k : Bool × κ => if nx k.1 k.2 = l then (θ ^ k.1.toNat) ^ 2 * p k.1 k.2 * Q k.2 else 0)
    (v := fun k => if nx k.1 k.2 = l then (∑ j, G k.2 ((M * B k.1) j)) / p k.1 k.2 else 0)
    (fun k => by have := p0 k.1 k.2; have := Q0 k.2; /-> l : κ;  x✝ : l ∈ univ;  k : Bool × κ;  this✝ : 0 < p k.1 k.2;  this : 0 ≤ Q k.2  ⊢ 0 ≤ if nx k.1 k.2 = l then (θ ^ k.1.toNat) ^ 2 * p k.1 k.2 * Q k.2 else 0 -/ positivity)
    (fun k => ite_nonneg (div_nonneg (S0 _ _) (p0 _ _).le) le_rfl) (by positivity) (by positivity)).trans ?_)
  --> ⊢ … = ∑ i, (√(if i = k0 then 1 else 0) * √(if i = k0 then ∑ j, (M *ᵥ x) j ^ 2 else 0) + ∑ k, √(if nx k.1 k.2 = i then (θ ^ k.1.toNat) ^ 2 * p k.1 k.2 * Q k.2 else 0) * √(if nx k.1 k.2 = i then (∑ j, G k.2 ((M * B k.1) j)) / p k.1 k.2 else 0))
  · rw [sum_add_distrib, sum_comm, Fintype.sum_prod_type]
    --> ⊢ … = ∑ x_1, √(if x_1 = k0 then 1 else 0) * √(if x_1 = k0 then ∑ j, (M *ᵥ x) j ^ 2 else 0) + ∑ x, ∑ y, ∑ x_1, √(if nx (x, y).1 (x, y).2 = x_1 then (θ ^ (x, y).1.toNat) ^ 2 * p (x, y).1 (x, y).2 * Q (x, y).2 else 0) * √(if nx (x, y).1 (x, y).2 = x_1 then (∑ j, G (x, y).2 ((M * B (x, y).1) j)) / p (x, y).1 (x, y).2 else 0)
    congr 1
    --> ⊢ nrm (M *ᵥ x) = ∑ x_1, √(if x_1 = k0 then 1 else 0) * √(if x_1 = k0 then ∑ j, (M *ᵥ x) j ^ 2 else 0)
    · rw [sum_eq_single k0] <;> simp +contextual [nrm]
    --> ⊢ ∑ a, θ ^ a.toNat * (fun M => ∑ k, √(Q k) * √(∑ j, G k (M j))) (M * B a) = ∑ x, ∑ y, ∑ x_1, √(if nx (x, y).1 (x, y).2 = x_1 then (θ ^ (x, y).1.toNat) ^ 2 * p (x, y).1 (x, y).2 * Q (x, y).2 else 0) * √(if nx (x, y).1 (x, y).2 = x_1 then (∑ j, G (x, y).2 ((M * B (x, y).1) j)) / p (x, y).1 (x, y).2 else 0)
    refine sum_congr rfl fun a _ => ?_
    --> a : Bool;  x✝ : a ∈ univ
    --> ⊢ … = ∑ y, ∑ x, √(if nx (a, y).1 (a, y).2 = x then (θ ^ (a, y).1.toNat) ^ 2 * p (a, y).1 (a, y).2 * Q (a, y).2 else 0) * √(if nx (a, y).1 (a, y).2 = x then (∑ j, G (a, y).2 ((M * B (a, y).1) j)) / p (a, y).1 (a, y).2 else 0)
    rw [mul_sum]
    --> ⊢ ∑ i, θ ^ a.toNat * (√(Q i) * √(∑ j, G i ((M * B a) j))) = …
    refine sum_congr rfl fun k _ => ?_
    --> k : κ;  x✝ : k ∈ univ
    --> ⊢ θ ^ a.toNat * (√(Q k) * √(∑ j, G k ((M * B a) j))) = ∑ x, √(if nx (a, k).1 (a, k).2 = x then (θ ^ (a, k).1.toNat) ^ 2 * p (a, k).1 (a, k).2 * Q (a, k).2 else 0) * √(if nx (a, k).1 (a, k).2 = x then (∑ j, G (a, k).2 ((M * B (a, k).1) j)) / p (a, k).1 (a, k).2 else 0)
    have := p0 a k
    --> this : 0 < p a k
    rw [sum_eq_single (nx a k) (fun l _ h => by simp [h.symm]) (by simp), if_pos rfl, if_pos rfl,
      Real.sqrt_mul' _ (Q0 k), Real.sqrt_mul' _ this.le, Real.sqrt_div' _ this.le,
      Real.sqrt_sq (by positivity)]
    --> ⊢ … = θ ^ (a, k).1.toNat * √(p a k) * √(Q k) * (√… / √(p a k))
    field_simp
  --> l : κ;  x✝ : l ∈ univ
  --> ⊢ √((if l = k0 then 1 else 0) + ∑ k, if nx k.1 k.2 = l then (θ ^ k.1.toNat) ^ 2 * p k.1 k.2 * Q k.2 else 0) * √((if l = k0 then ∑ j, (M *ᵥ x) j ^ 2 else 0) + ∑ k, if nx k.1 k.2 = l then (∑ j, G k.2 ((M * B k.1) j)) / p k.1 k.2 else 0) ≤ √(Q l) * √(∑ j, G l (M j))
  · simp only [Fintype.sum_prod_type]
    --> ⊢ √((if l = k0 then 1 else 0) + ∑ x, ∑ x_1, if nx x x_1 = l then (θ ^ x.toNat) ^ 2 * p x x_1 * Q x_1 else 0) * √(… + ∑ x, ∑ x_1, if nx x x_1 = l then (∑ x_2, G x_1 ((M * B x) x_2)) / p x x_1 else 0) ≤ √(Q l) * √(∑ j, G l (M j))
    gcongr √?_ * √?_
    --> ⊢ ((if l = k0 then 1 else 0) + ∑ x, ∑ x_1, if nx x x_1 = l then (θ ^ x.toNat) ^ 2 * p x x_1 * Q x_1 else 0) ≤ Q l
    · exact hQ l
    --> ⊢ … ≤ ∑ j, G l (M j)
    refine le_of_eq_of_le ?_ (sum_le_sum fun j _ => hG l (M j))
    --> ⊢ … = ∑ i, ((if l = k0 then (M i ⬝ᵥ x) ^ 2 else 0) + ∑ a, ∑ k, if nx a k = l then G k (M i ᵥ* B a) / p a k else 0)
    simp only [sum_add_distrib, sum_comm (s := (univ : Finset J)), sum_ite_irrel, sum_const_zero, sum_div]
    --> ⊢ (… + ∑ x, ∑ x_1, if nx x x_1 = l then ∑ i, G x_1 ((M * B x) i) / p x x_1 else 0) = (if l = k0 then ∑ x_1, (M x_1 ⬝ᵥ x) ^ 2 else 0) + ∑ x, ∑ x_1, if nx x x_1 = l then ∑ x_2, G x_1 (M x_2 ᵥ* B x) / p x x_1 else 0
    rfl

theorem Sums.conj [DecidableEq ι] {A : Bool → Matrix ι ι ℝ} {β : ι → ℝ} (h : Sums θ B x c 1)
    (hA : ∀ a, A a * D = D * B a) (hβ : β = D *ᵥ x) : Sums θ A β c D := by
  intro J _
  --> J : Type
  --> ⊢ ∃ N, ∀ (M : Matrix J ι ℝ), 0 ≤ N M ∧ N M ≤ c * fro (M * D) ∧ nrm (M *ᵥ β) + ∑ a, θ ^ a.toNat * N (M * A a) ≤ N M
  obtain ⟨N, hN⟩ := h J
  --> N : Matrix J ι ℝ → ℝ
  --> hN : ∀ (M : Matrix J ι ℝ), 0 ≤ N M ∧ N M ≤ c * fro (M * 1) ∧ nrm (M *ᵥ x) + ∑ a, θ ^ a.toNat * N (M * B a) ≤ N M
  exact ⟨fun M => N (M * D), fun M => by simpa [hβ, Matrix.mul_assoc, hA] using hN (M * D)⟩

def branch (θ : ℝ) (B : Bool → Matrix ι ι ℝ) : Module.End ℝ ((ι → ℝ) → ℝ) where
  toFun f y := ∑ a : Bool, θ ^ a.toNat * f (B a *ᵥ y)
  map_add' f g := by ext; simp; /-> ⊢ θ * (f (B true *ᵥ x✝) + g (B true *ᵥ x✝)) + (f (B false *ᵥ x✝) + g (B false *ᵥ x✝)) = θ * f (B true *ᵥ x✝) + f (B false *ᵥ x✝) + (θ * g (B true *ᵥ x✝) + g (B false *ᵥ x✝)) -/ ring
  map_smul' r f := by ext; simp; /-> ⊢ θ * (r * f (B true *ᵥ x✝)) + r * f (B false *ᵥ x✝) = r * (θ * f (B true *ᵥ x✝) + f (B false *ᵥ x✝)) -/ ring

theorem branch_pow_nonneg (hθ : 0 ≤ θ) {f : (ι → ℝ) → ℝ} (hf : ∀ y, 0 ≤ f y) (k : ℕ) (y : ι → ℝ) :
    0 ≤ (branch θ B ^ k) f y := by
  induction k generalizing y with
  --> ⊢ 0 ≤ (branch θ B ^ 0) f y
  | zero => exact hf y
  | succ k ih =>
    --> ih : ∀ (y : ι → ℝ), 0 ≤ (branch θ B ^ k) f y  ⊢ 0 ≤ (branch θ B ^ (k + 1)) f y
    rw [pow_succ']
    --> ⊢ 0 ≤ (branch θ B * branch θ B ^ k) f y
    exact sum_nonneg (s := univ) fun a _ => mul_nonneg (pow_nonneg hθ (Bool.toNat a)) (ih (B a *ᵥ y))

theorem Sums.sum_le (h : Sums θ B x c D) (hθ : 0 ≤ θ) (M : Matrix J ι ℝ) (K : ℕ) :
    ∑ k ∈ range K, (branch θ B ^ k) (fun y => nrm (M *ᵥ y)) x ≤ c * fro (M * D) := by
  obtain ⟨N, hN⟩ := h J
  --> N : Matrix J ι ℝ → ℝ
  --> hN : ∀ (M : Matrix J ι ℝ), 0 ≤ N M ∧ N M ≤ c * fro (M * D) ∧ nrm (M *ᵥ x) + ∑ a, θ ^ a.toNat * N (M * B a) ≤ N M
  refine le_trans ?_ (hN M).2.1
  --> ⊢ ∑ k ∈ range K, (branch θ B ^ k) (fun y => nrm (M *ᵥ y)) x ≤ N M
  induction K generalizing M with
  --> ⊢ ∑ k ∈ range 0, (branch θ B ^ k) (fun y => nrm (M *ᵥ y)) x ≤ N M
  | zero => exact (hN M).1
  | succ K ih =>
    --> ih : ∀ (M : Matrix J ι ℝ), ∑ k ∈ range K, (branch θ B ^ k) (fun y => nrm (M *ᵥ y)) x ≤ N M
    --> ⊢ ∑ k ∈ range (K + 1), (branch θ B ^ k) (fun y => nrm (M *ᵥ y)) x ≤ N M
    have : branch θ B (fun y => nrm (M *ᵥ y))
        = ∑ a : Bool, θ ^ a.toNat • fun y => nrm ((M * B a) *ᵥ y) := by
      ext; /-> ⊢ (branch θ B) (fun y => nrm (M *ᵥ y)) x✝ = (∑ a, θ ^ a.toNat • fun y => nrm ((M * B a) *ᵥ y)) x✝ -/ simp [branch]
    refine le_trans ?_ (hN M).2.2
    --> ⊢ … ≤ nrm (M *ᵥ x) + ∑ a, θ ^ a.toNat * N (M * B a)
    simp only [sum_range_succ', pow_succ, Module.End.mul_apply, this, map_sum, map_smul,
      Finset.sum_apply, Pi.smul_apply, smul_eq_mul]
    --> ⊢ ∑ x_1 ∈ range K, ∑ x_2, θ ^ x_2.toNat * (branch θ B ^ x_1) (fun y => nrm ((M * B x_2) *ᵥ y)) x + (branch θ B ^ 0) (fun y => nrm (M *ᵥ y)) x ≤ …
    rw [add_comm, sum_comm]
    --> ⊢ … + ∑ y, ∑ x_1 ∈ range K, θ ^ y.toNat * (branch θ B ^ x_1) (fun y_1 => nrm ((M * B y) *ᵥ y_1)) x ≤ …
    simp only [← mul_sum]
    --> ⊢ … + ∑ x_1, θ ^ x_1.toNat * ∑ i ∈ range K, (branch θ B ^ i) (fun y => nrm ((M * B x_1) *ᵥ y)) x ≤ …
    gcongr
    --> ⊢ (branch θ B ^ 0) (fun y => nrm (M *ᵥ y)) x ≤ nrm (M *ᵥ x)
    exacts [le_rfl, ih _]

theorem Sums.unroll {I : Type} [Fintype I] (h : Sums θ B x c D) (hθ : 0 ≤ θ) {t C : ℝ}
    (P : ((ι → ℝ) → ℝ) → Prop) (M0 : Matrix J ι ℝ) (M : I → Matrix J ι ℝ) (w : I → ℝ)
    (hw : ∀ i, 0 ≤ w i) (start : P (C • fun y => nrm (M0 *ᵥ y)))
    (next : ∀ f, P f → P (branch θ B f + ∑ i, w i • fun y => nrm (M i *ᵥ y)))
    (done : ∀ f, P f → t ≤ f x) : t ≤ ∑ i, w i * (c * fro (M i * D)) := by
  have key (K) : P ((branch θ B ^ K) (C • fun y => nrm (M0 *ᵥ y))
      + ∑ k ∈ range K, (branch θ B ^ k) (∑ i, w i • fun y => nrm (M i *ᵥ y))) := by
    generalize (∑ i, w i • fun y => nrm (M i *ᵥ y)) = e at next ⊢
    --> e : (ι → ℝ) → ℝ;  next : ∀ (f : (ι → ℝ) → ℝ), P f → P ((branch θ B) f + e)
    --> ⊢ P ((branch θ B ^ K) (C • fun y => nrm (M0 *ᵥ y)) + ∑ k ∈ range K, (branch θ B ^ k) e)
    induction K with
    --> ⊢ P ((branch θ B ^ 0) (C • fun y => nrm (M0 *ᵥ y)) + ∑ k ∈ range 0, (branch θ B ^ k) e)
    | zero => simpa using start
    --> ih : P ((branch θ B ^ K) (C • fun y => nrm (M0 *ᵥ y)) + ∑ k ∈ range K, (branch θ B ^ k) e)
    --> ⊢ P ((branch θ B ^ (K + 1)) (C • fun y => nrm (M0 *ᵥ y)) + ∑ k ∈ range (K + 1), (branch θ B ^ k) e)
    | succ K ih => simpa [sum_range_succ', pow_succ', add_assoc] using next _ ih
  have lim := (summable_of_sum_range_le (branch_pow_nonneg hθ (fun _ => nrm_nonneg _) · x)
    (h.sum_le hθ M0)).tendsto_atTop_zero
  --> lim : Tendsto (fun x_1 => (branch θ B ^ x_1) (fun x => nrm (M0 *ᵥ x)) x) atTop (𝓝 0)
  refine (ge_of_tendsto' ((lim.const_mul C).add_const (∑ i, w i * (c * fro (M i * D))))
    fun K => (done _ (key K)).trans ?_).trans (by simp)
  --> K : ℕ
  --> ⊢ ((branch θ B ^ K) (C • fun y => nrm (M0 *ᵥ y)) + ∑ k ∈ range K, (branch θ B ^ k) (∑ i, w i • fun y => nrm (M i *ᵥ y))) x ≤ C * (branch θ B ^ K) (fun x => nrm (M0 *ᵥ x)) x + ∑ i, w i * (c * fro (M i * D))
  simp only [map_sum, map_smul, Finset.sum_apply, Pi.smul_apply, smul_eq_mul, Pi.add_apply]
  --> ⊢ C * (branch θ B ^ K) (fun y => nrm (M0 *ᵥ y)) x + ∑ x_1 ∈ range K, ∑ x_2, w x_2 * (branch θ B ^ x_1) (fun y => nrm (M x_2 *ᵥ y)) x ≤ C * (branch θ B ^ K) (fun y => nrm (M0 *ᵥ y)) x + ∑ i, w i * (c * fro (M i * D))
  rw [sum_comm]
  --> ⊢ … + ∑ y, ∑ x_1 ∈ range K, w y * (branch θ B ^ x_1) (fun y_1 => nrm (M y *ᵥ y_1)) x ≤ …
  simp only [← mul_sum]
  --> ⊢ … + ∑ x_1, w x_1 * ∑ i ∈ range K, (branch θ B ^ i) (fun y => nrm (M x_1 *ᵥ y)) x ≤ …
  gcongr
  --> h : Sums θ B x✝ c D;  done : ∀ (f : (ι → ℝ) → ℝ), P f → t ≤ f x✝
  --> lim : Tendsto (fun x => (branch θ B ^ x) (fun x => nrm (M0 *ᵥ x)) x✝) atTop (𝓝 0);  x : I
  --> a✝ : x ∈ univ  ⊢ 0 ≤ w x
  exacts [hw _, h.sum_le hθ _ _]

end
end Front

end

section -- F.Rep



/-! A vector of signed measures on configurations, given by a weighted automaton. -/

namespace Front
open Finset Matrix
noncomputable section

variable {ι J : Type} [Fintype ι] [Fintype J] {o : ι} {A : Bool → Matrix ι ι ℝ} {θ θ' c B : ℝ}
  {l : ℕ → ι → ℝ} {φ ψ : ℕ → ℝ} {x y : ι → ℝ}

structure Rep (o : ι) (A : Bool → Matrix ι ι ℝ) (θ c : ℝ) (l : ℕ → ι → ℝ) : Prop where
  one_le : 1 ≤ θ
  step : ∀ a η, l (Front.cons a η) = l η ᵥ* A a
  start : ∀ η, l η o = if η = 0 then 1 else 0
  sum_le : ∀ {J : Type} [Fintype J] (M : Matrix J ι ℝ) (n : ℕ),
    ∑ η ∈ range n, θ ^ holes η * nrm (M *ᵥ l η) ≤ c * fro M

theorem sum_range_cons (f : ℕ → ℝ) (n : ℕ) :
    ∑ η ∈ range (2 * n), f η = ∑ η ∈ range n, ∑ a, f (Front.cons a η) := by
  induction n with
  --> ⊢ ∑ η ∈ range (2 * 0), f η = ∑ η ∈ range 0, ∑ a, f (cons a η)
  | zero => simp
  | succ n ih =>
    --> ih : ∑ η ∈ range (2 * n), f η = ∑ η ∈ range n, ∑ a, f (cons a η)
    --> ⊢ ∑ η ∈ range (2 * (n + 1)), f η = ∑ η ∈ range (n + 1), ∑ a, f (cons a η)
    rw [Nat.mul_succ, sum_range_succ, sum_range_succ, sum_range_succ, ih]
    --> ⊢ ∑ η ∈ range n, ∑ a, f (cons a η) + f (2 * n) + f (2 * n + 1) = ∑ x ∈ range n, ∑ a, f (cons a x) + ∑ a, f (cons a n)
    simp [Front.cons]
    --> ⊢ ∑ η ∈ range n, (f (2 * η + 1) + f (2 * η)) + f (2 * n) + f (2 * n + 1) = ∑ η ∈ range n, (f (2 * η + 1) + f (2 * η)) + (f (2 * n + 1) + f (2 * n))
    ring

theorem exists_rep [DecidableEq ι] (hθ : 1 ≤ θ) (row : A false o = Pi.single o 1)
    (col : ∀ a i, A a i o = if a = false ∧ i = o then 1 else 0)
    (h : Sums θ (fun a => of fun i j => if i = o then 0 else A a j i) (Pi.single o 1) c 1) :
    ∃ l, Rep o A θ c l := by
  obtain ⟨l, zero, step⟩ : ∃ l : ℕ → ι → ℝ, l 0 = Pi.single o 1 ∧ ∀ a η, l (Front.cons a η) = l η ᵥ* A a :=
    ⟨Front.fold (Pi.single o 1) fun a _ v => v ᵥ* A a, fold_zero _ _, Front.fold_cons (by simpa [Matrix.row] using row)⟩
  have start (η) : l η o = if η = 0 then 1 else 0 := by
    induction η using cons_ind with
    --> ⊢ l 0 o = if 0 = 0 then 1 else 0
    | zero => simp [zero]
    --> a : Bool;  ih : l η o = if η = 0 then 1 else 0  ⊢ l (cons a η) o = if cons a η = 0 then 1 else 0
    | cons a η ih => cases a <;> simp [step, vecMul, dotProduct, col, ih]
  refine ⟨l, hθ, step, start, fun {J} _ M n => ?_⟩
  --> J : Type;  x✝ : Fintype J;  M : Matrix J ι ℝ;  n : ℕ
  --> ⊢ ∑ η ∈ range n, θ ^ holes η * nrm (M *ᵥ l η) ≤ c * fro M
  obtain ⟨N, hN⟩ := h J
  --> N : Matrix J ι ℝ → ℝ
  --> hN : ∀ (M : Matrix J ι ℝ), 0 ≤ N M ∧ N M ≤ c * fro (M * 1) ∧ nrm (M *ᵥ Pi.single o 1) + ∑ a, θ ^ a.toNat * N (M * (fun a => of fun i j => if i = o then 0 else A a j i) a) ≤ N M
  have θ0 : 0 ≤ θ := by linarith
  have pos (M : Matrix J ι ℝ) (η) : 0 ≤ θ ^ holes η * nrm (M *ᵥ l η) :=
    mul_nonneg (by positivity) (nrm_nonneg _)
  refine le_trans (sum_le_sum_of_subset_of_nonneg (range_mono Nat.lt_two_pow_self.le)
    fun _ _ _ => pos _ _) (le_trans ?_ (by simpa using (hN M).2.1))
  --> ⊢ ∑ i ∈ range (2 ^ n), θ ^ holes i * nrm (M *ᵥ l i) ≤ N M
  induction n generalizing M with
  | zero =>
    --> ⊢ ∑ i ∈ range (2 ^ 0), θ ^ holes i * nrm (M *ᵥ l i) ≤ N M
    refine le_trans (le_add_of_le_of_nonneg (by simp [zero]) ?_) (hN M).2.2
    --> ⊢ 0 ≤ ∑ a, θ ^ a.toNat * N (M * (fun a => of fun i j => if i = o then 0 else A a j i) a)
    exact sum_nonneg fun _ _ => mul_nonneg (by positivity) (hN _).1
  | succ n ih =>
    --> ih : ∀ (M : Matrix J ι ℝ), ∑ i ∈ range (2 ^ n), θ ^ holes i * nrm (M *ᵥ l i) ≤ N M
    --> ⊢ ∑ i ∈ range (2 ^ (n + 1)), θ ^ holes i * nrm (M *ᵥ l i) ≤ N M
    refine le_trans ?_ ((add_le_add le_rfl (sum_le_sum fun a _ =>
      mul_le_mul_of_nonneg_left (ih _) (by positivity))).trans (hN M).2.2)
    --> ⊢ … ≤ nrm (M *ᵥ Pi.single o 1) + ∑ i, θ ^ i.toNat * ∑ i_1 ∈ range (2 ^ n), θ ^ holes i_1 * nrm ((M * (fun a => of fun i j => if i = o then 0 else A a j i) i) *ᵥ l i_1)
    rw [show nrm (M *ᵥ Pi.single o 1) = ∑ a, ∑ η ∈ range (2 ^ n),
      if Front.cons a η = 0 then nrm (M *ᵥ l 0) else 0 by simp [zero], pow_succ', sum_range_cons, sum_comm]
    --> ⊢ ∑ y, ∑ x ∈ range (2 ^ n), θ ^ holes (cons y x) * nrm (M *ᵥ l (cons y x)) ≤ (∑ a, ∑ η ∈ range (2 ^ n), if cons a η = 0 then nrm (M *ᵥ l 0) else 0) + …
    simp only [mul_sum, ← sum_add_distrib]
    --> ⊢ … ≤ ∑ x, ∑ x_1 ∈ range (2 ^ n), ((if cons x x_1 = 0 then nrm (M *ᵥ l 0) else 0) + θ ^ x.toNat * (θ ^ holes x_1 * nrm ((M * of fun i j => if i = o then 0 else A x j i) *ᵥ l x_1)))
    gcongr with a _ η
    --> a : Bool;  a✝¹ : a ∈ univ;  η : ℕ;  a✝ : η ∈ range (2 ^ n)
    --> ⊢ θ ^ holes (cons a η) * nrm (M *ᵥ l (cons a η)) ≤ (if cons a η = 0 then nrm (M *ᵥ l 0) else 0) + θ ^ a.toNat * (θ ^ holes η * nrm ((M * of fun i j => if i = o then 0 else A a j i) *ᵥ l η))
    split_ifs with h0
    --> h0 : cons a η = 0  ⊢ … ≤ nrm (M *ᵥ l 0) + …
    · exact le_add_of_le_of_nonneg (by rw [h0]; simp) (mul_nonneg (by positivity) (pos _ _))
    --> h0 : ¬cons a η = 0
    --> ⊢ θ ^ holes (cons a η) * nrm (M *ᵥ l (cons a η)) ≤ 0 + θ ^ a.toNat * (θ ^ holes η * nrm ((M * of fun i j => if i = o then 0 else A a j i) *ᵥ l η))
    · rw [holes_cons, zero_add, pow_add, ← mul_assoc, mul_comm (θ ^ holes η), ← mulVec_mulVec]
      --> ⊢ θ ^ a.toNat * θ ^ holes η * nrm (M *ᵥ l (cons a η)) ≤ θ ^ a.toNat * θ ^ holes η * nrm (M *ᵥ (of …) *ᵥ l η)
      refine le_of_eq (congrArg (fun v => _ * nrm (M *ᵥ v)) (funext fun i => ?_))
      --> i : ι  ⊢ l (cons a η) i = ((of fun i j => if i = o then 0 else A a j i) *ᵥ l η) i
      by_cases hi : i = o
      --> hi : i = o
      · rw [hi, start, if_neg h0]
        --> ⊢ 0 = ((of fun i j => if i = o then 0 else A a j i) *ᵥ l η) o
        simp [mulVec]
      --> hi : ¬i = o
      · simp [step, mulVec, vecMul, hi, dotProduct_comm]

def Bd (θ B : ℝ) (φ : ℕ → ℝ) : Prop := ∀ η, |φ η| ≤ B * θ ^ holes η

theorem Bd.nonneg (h : Bd θ B φ) : 0 ≤ B := by simpa using (abs_nonneg _).trans (h 0)

theorem Bd.mono (h : Bd θ' B φ) (h0 : 0 ≤ θ') (h1 : θ' ≤ θ) : Bd θ B φ :=
  fun η => (h η).trans (by have := h.nonneg; /-> this : 0 ≤ B  ⊢ B * θ' ^ holes η ≤ B * θ ^ holes η -/ gcongr)

theorem Bd.of_bounded (h : ∀ η, |φ η| ≤ B) (hθ : 1 ≤ θ) : Bd θ B φ :=
  Bd.mono (fun η => by simpa using h η) zero_le_one hθ

theorem Bd.comp (h : Bd θ' B φ) (h0 : 0 ≤ θ') (h1 : θ' ≤ θ) (a : Bool) :
    Bd θ' (B * θ ^ a.toNat) fun η => φ (Front.cons a η) := fun η => (h _).trans <| by
  --> ⊢ B * θ' ^ holes (cons a η) ≤ B * θ ^ a.toNat * θ' ^ holes η
  have := h.nonneg
  --> this : 0 ≤ B
  rw [holes_cons, add_comm, pow_add, mul_assoc]
  --> ⊢ B * (θ' ^ a.toNat * θ' ^ holes η) ≤ B * (θ ^ a.toNat * θ' ^ holes η)
  gcongr

theorem exists_bd_bulk (h0 : 1 ≤ θ') (h1 : θ' < θ) :
    ∃ C, ∀ {B φ}, Bd θ' B φ → Bd θ (B * C) (bulk φ) := by
  have θ0 : 0 < θ := by linarith
  obtain ⟨C, hC⟩ := (tendsto_self_mul_const_pow_of_lt_one (by positivity)
    ((div_lt_one θ0).2 h1)).bddAbove_range
  --> C : ℝ;  hC : C ∈ upperBounds (Set.range fun n => ↑n * (θ' / θ) ^ n)
  refine ⟨100 * C, fun {B φ} h η => ?_⟩
  --> B : ℝ;  φ : ℕ → ℝ;  h : Bd θ' B φ;  η : ℕ  ⊢ |bulk φ η| ≤ B * (100 * C) * θ ^ holes η
  have B0 := h.nonneg
  --> B0 : 0 ≤ B
  have h2 : holes η * (θ' / θ) ^ holes η ≤ C := hC ⟨_, rfl⟩
  rw [div_pow, ← mul_div_assoc, div_le_iff₀ (by positivity)] at h2
  --> h2 : ↑(holes η) * θ' ^ holes η ≤ C * θ ^ holes η
  refine (abs_bulk_le (M := B * θ' ^ holes η) fun ζ hζ => (h ζ).trans (by gcongr)).trans ?_
  --> ⊢ 100 * (B * θ' ^ holes η) * ↑(holes η) ≤ B * (100 * C) * θ ^ holes η
  linear_combination 100 * B * h2

/-- The integral of `φ` against the measures `l` is `x`. -/
def Has (l : ℕ → ι → ℝ) (φ : ℕ → ℝ) (x : ι → ℝ) : Prop := HasSum (fun η => φ η • l η) x

def integ (l : ℕ → ι → ℝ) (φ : ℕ → ℝ) : ι → ℝ := ∑' η, φ η • l η

omit [Fintype ι] in
theorem Has.eq (h : Has l φ x) : integ l φ = x := HasSum.tsum_eq h

omit [Fintype ι] in
theorem Has.add (h : Has l φ x) (h' : Has l ψ y) : Has l (fun η => φ η + ψ η) (x + y) := by
  simpa only [Has, add_smul] using HasSum.add h h'

omit [Fintype ι] in
theorem Has.sub (h : Has l φ x) (h' : Has l ψ y) : Has l (fun η => φ η - ψ η) (x - y) := by
  simpa only [Has, sub_smul] using HasSum.sub h h'

omit [Fintype ι] in
theorem Has.mul (h : Has l φ x) (r : ℝ) : Has l (fun η => r * φ η) (r • x) := by
  simpa only [Has, mul_smul] using HasSum.const_smul r h

omit [Fintype ι] in
theorem Has.congr (h : Has l φ x) (e : ∀ η, φ η = ψ η) : Has l ψ x := funext e ▸ h

theorem Has.dot (h : Has l φ x) (y : ι → ℝ) : HasSum (fun η => φ η * (l η ⬝ᵥ y)) (x ⬝ᵥ y) := by
  simpa [dotProduct, mul_sum, mul_assoc] using
    hasSum_sum (s := univ) fun i _ => (Pi.hasSum.1 h i).mul_right (y i)

variable (h : Rep o A θ c l)
include h

theorem Rep.term_nonneg (M : Matrix J ι ℝ) (η : ℕ) : 0 ≤ θ ^ holes η * nrm (M *ᵥ l η) :=
  mul_nonneg (by have := h.one_le; positivity) (nrm_nonneg _)

theorem Rep.has (hφ : Bd θ B φ) : Has l φ (integ l φ) := by
  classical
  refine (Pi.summable.2 fun i => ?_).hasSum
  --> i : ι  ⊢ Summable fun i_1 => (φ i_1 • l i_1) i
  refine ((summable_of_sum_range_le (h.term_nonneg (1 : Matrix ι ι ℝ)) (h.sum_le 1)).mul_left B).of_norm_bounded fun η => ?_
  --> η : ℕ  ⊢ ‖(φ η • l η) i‖ ≤ B * (θ ^ holes η * nrm (1 *ᵥ l η))
  simpa [mul_assoc] using
    mul_le_mul (hφ η) (abs_le_nrm (l η) i) (abs_nonneg _) ((abs_nonneg _).trans (hφ η))

theorem Rep.abs_le {t : ℝ} (ht : HasSum φ t) (M : Matrix J ι ℝ) (hB : 0 ≤ B)
    (hφ : ∀ η, |φ η| ≤ B * (θ ^ holes η * nrm (M *ᵥ l η))) : |t| ≤ B * (c * fro M) :=
  le_of_tendsto' ht.tendsto_sum_nat.abs fun n => (abs_sum_le_sum_abs _ _).trans <|
    (sum_le_sum fun η _ => hφ η).trans <| by rw [← mul_sum]; gcongr; /-> ⊢ ∑ i ∈ range n, θ ^ holes i * nrm (M *ᵥ l i) ≤ c * fro M -/ exact h.sum_le M n

theorem Rep.bound (hφ : Bd θ B φ) (y : ι → ℝ) : |integ l φ ⬝ᵥ y| ≤ B * (c * nrm y) := by
  refine (h.abs_le ((h.has hφ).dot y) (of fun _ : Unit => y) hφ.nonneg fun η => ?_).trans_eq
    (by simp [fro, nrm])
  --> η : ℕ  ⊢ |φ η * l η ⬝ᵥ y| ≤ B * (θ ^ holes η * nrm ((of fun x => y) *ᵥ l η))
  simpa [nrm, mulVec, Real.sqrt_sq_eq_abs, dotProduct_comm, mul_assoc] using
    mul_le_mul_of_nonneg_right (hφ η) (abs_nonneg (l η ⬝ᵥ y))

theorem Rep.has_cons {x : Bool → ι → ℝ} (hx : ∀ a, Has l (fun η => φ (Front.cons a η)) (x a)) :
    Has l φ (∑ a, x a ᵥ* A a) := by
  have (a : Bool) : HasSum (fun η => φ (Front.cons a η) • l (Front.cons a η)) (x a ᵥ* A a) := by
    simpa [h.step] using (vecMulLinear (A a)).toContinuousLinearMap.hasSum (hx a)
  rw [Fintype.sum_bool, add_comm]
  --> ⊢ Has l φ (x false ᵥ* A false + x true ᵥ* A true)
  exact HasSum.even_add_odd (this false) (this true)

theorem Rep.has_hd {φ : Bool → ℕ → ℝ} {x : Bool → ι → ℝ} (hx : ∀ a, Has l (φ a) (x a)) :
    Has l (fun η => φ (hd η) (tl η)) (∑ a, x a ᵥ* A a) := h.has_cons (by simpa only [hd_cons, tl_cons])

theorem Rep.has_start (hx : Has l φ x) : x o = φ 0 := by
  refine (Pi.hasSum.1 hx o).unique ?_
  --> ⊢ HasSum (fun i => (φ i • l i) o) (φ 0)
  convert hasSum_ite_eq 0 (φ 0) with η
  --> η : ℕ  ⊢ (φ η • l η) o = if η = 0 then φ 0 else 0
  by_cases h0 : η = 0 <;> simp [h.start, h0]

end
end Front

end

section -- F.Strong


/-! The measure is nearly stationary. -/

namespace Front
open Finset Matrix
noncomputable section

variable {ι : Type} [Fintype ι] {o : ι} {A X : Bool → Matrix ι ι ℝ} {θ θ' c c' B : ℝ}
  {l : ℕ → ι → ℝ} {φ : ℕ → ℝ} {β : ι → ℝ} {D : Matrix ι ι ℝ}

/-- The error in the local cancellation, for a pair of sites. -/
def resE (A X : Bool → Matrix ι ι ℝ) (a b : Bool) : Matrix ι ι ℝ :=
  A a * X b - X a * A b + if a = b then if a then 0 else A false * A true + A true * A false
    else (24 : ℝ) • (A b * A a) - (25 : ℝ) • (A a * A b)

/-- The error in the local cancellation, at the tip. -/
def rese (A X : Bool → Matrix ι ι ℝ) (β : ι → ℝ) (a : Bool) : ι → ℝ :=
  A a *ᵥ ((24 : ℝ) • (A true *ᵥ β) - (25 : ℝ) • β) - X a *ᵥ β
    + if a then (24 : ℝ) • β - (25 : ℝ) • (A true *ᵥ β) else β + A true *ᵥ β

def excess (l : ℕ → ι → ℝ) (X : Bool → Matrix ι ι ℝ) (φ : ℕ → ℝ) : ι → ℝ :=
  integ l (bulk φ) + ∑ a, integ l (fun η => φ (Front.cons a η)) ᵥ* X a

variable (h : Rep o A θ c l) (h0 : 1 ≤ θ') (h1 : θ' < θ)
include h h0 h1

theorem Rep.excess_eq (hφ : Bd θ' B φ) :
    excess l X φ = ∑ b, excess l X (fun η => φ (Front.cons b η)) ᵥ* A b
      + ∑ a, ∑ b, integ l (fun η => φ (Front.cons b (Front.cons a η))) ᵥ* resE A X a b := by
  obtain ⟨C, hC⟩ := exists_bd_bulk h0 h1
  --> C : ℝ;  hC : ∀ {B : ℝ} {φ : ℕ → ℝ}, Bd θ' B φ → Bd θ (B * C) (bulk φ)
  have θ0 : 0 ≤ θ' := by linarith
  have two (a b) := h.has (((hφ.comp θ0 h1.le a).comp θ0 h1.le b).mono θ0 h1.le)
  --> two : ∀ (a b : Bool), Has l (fun η => φ (cons a (cons b η))) (integ l fun η => φ (cons a (cons b η)))
  have e1 (b) := (h.has_cons (φ := fun η => φ (Front.cons b η)) (two b)).eq
  --> e1 : ∀ (b : Bool), (integ l fun η => φ (cons b η)) = ∑ a, (integ l fun η => φ (cons b (cons a η))) ᵥ* A a
  have e2 := (h.has_cons (φ := bulk φ) fun b => ((h.has_hd (φ := bond φ b) fun a =>
    (((two a b).mul 24).add (two (b && a) (b && a))).sub ((two b a).mul 25)).add
      (h.has (hC (hφ.comp θ0 h1.le b)))).congr fun η => (bulk_cons φ b η).symm).eq
  --> e2 : integ l (bulk φ) = ∑ a, (∑ a_1, (((24 • integ l fun η => φ (cons a_1 (cons a η))) + integ l fun η => φ (cons (a && a_1) (cons (a && a_1) η))) - 25 • integ l fun η => φ (cons a (cons a_1 η))) ᵥ* A a_1 + integ l (bulk fun η => φ (cons a η))) ᵥ* A a
  simp [excess, e2, e1, resE, add_vecMul, sub_vecMul, smul_vecMul, vecMul_add, vecMul_sub, vecMul_smul]
  module

theorem Rep.has_gen (hφ : Bd θ' B φ) : integ l (gen φ) ⬝ᵥ β
    = excess l X φ ⬝ᵥ β + ∑ a, integ l (fun η => φ (Front.cons a η)) ⬝ᵥ rese A X β a := by
  obtain ⟨C, hC⟩ := exists_bd_bulk h0 h1
  --> C : ℝ;  hC : ∀ {B : ℝ} {φ : ℕ → ℝ}, Bd θ' B φ → Bd θ (B * C) (bulk φ)
  have θ0 : 0 ≤ θ' := by linarith
  have one (a) := h.has ((hφ.comp θ0 h1.le a).mono θ0 h1.le)
  --> one : ∀ (a : Bool), Has l (fun η => φ (cons a η)) (integ l fun η => φ (cons a η))
  have zero := h.has_cons one
  --> zero : Has l φ (∑ a, (integ l fun η => φ (cons a η)) ᵥ* A a)
  have e := (((h.has (hC hφ)).add (((((one true).mul 24).add (one false)).sub (zero.mul 25)).add
    (h.has_hd fun a => (((zero.mul 24).add (one false)).sub ((one true).mul 25)).mul a.toNat))).congr
      (ψ := gen φ) fun η => by
        --> η : ℕ
        --> ⊢ bulk φ η + (24 * φ (cons true η) + φ (cons false η) - 25 * φ η + ↑(hd η).toNat * (24 * φ (tl η) + φ (cons false (tl η)) - 25 * φ (cons true (tl η)))) = gen φ η
        obtain ⟨a, η, rfl⟩ := exists_cons η
        --> a : Bool
        --> ⊢ bulk φ (cons a η) + (24 * φ (cons true (cons a η)) + φ (cons false (cons a η)) - 25 * φ (cons a η) + ↑(hd (cons a η)).toNat * (24 * φ (tl (cons a η)) + φ (cons false (tl (cons a η))) - 25 * φ (cons true (tl (cons a η))))) = gen φ (cons a η)
        cases a <;> simp [gen, edge]).eq
  --> e : integ l (gen φ) = integ l (bulk φ) + (((24 • integ l fun η => φ (cons true η)) + integ l fun η => φ (cons false η)) - 25 • ∑ a, (integ l fun η => φ (cons a η)) ᵥ* A a + ∑ a, (↑a.toNat • ((24 • ∑ a, (integ l fun η => φ (cons a η)) ᵥ* A a + integ l fun η => φ (cons false η)) - 25 • integ l fun η => φ (cons true η))) ᵥ* A a)
  simp [e, excess, rese, ← dotProduct_mulVec, mulVec_sub, mulVec_smul]
  ring

theorem Rep.strong [DecidableEq ι] (hX : ∀ a i, X a i o = 0) (hc : 0 ≤ c)
    (hR : Sums θ (fun a => of fun i j => if i = o then 0 else A a i j) β c' D) (hφ : Bd θ' B φ) :
    |integ l (gen φ) ⬝ᵥ β| ≤ B * (c * ∑ a : Bool, θ ^ a.toNat *
      (nrm (rese A X β a) + c' * ∑ b : Bool, θ ^ b.toNat * fro (resE A X a b * D))) := by
  obtain ⟨C, hC⟩ := exists_bd_bulk h0 h1
  --> C : ℝ;  hC : ∀ {B : ℝ} {φ : ℕ → ℝ}, Bd θ' B φ → Bd θ (B * C) (bulk φ)
  have θ0 : 0 ≤ θ' := by linarith
  have θ1 : 0 ≤ θ := by linarith
  have B0 := hφ.nonneg
  --> B0 : 0 ≤ B
  have drop {B φ} (hφ : Bd θ' B φ) (a) :
      excess l X φ ᵥ* A a = excess l X φ ᵥ* of fun i j => if i = o then 0 else A a i j := by
    have : excess l X φ o = 0 := by simp [excess, vecMul, hX, h.has_start (h.has (hC hφ))]
    refine funext fun j => sum_congr rfl fun i _ => ?_
    --> j i : ι;  x✝ : i ∈ univ
    --> ⊢ excess l X φ i * (fun i => A a i j) i = excess l X φ i * (fun i => of (fun i j => if i = o then 0 else A a i j) i j) i
    by_cases hi : i = o <;> simp [hi, this]
  have main := hR.unroll θ1 (t := |excess l X φ ⬝ᵥ β|)
    (C := B * c * (C + ∑ a : Bool, θ ^ a.toNat * fro (X a)))
    (fun f => ∀ s φ, Bd θ' (B * s) φ → ∀ y, |excess l X φ ⬝ᵥ y| ≤ s * f y) (1 : Matrix ι ι ℝ)
    (fun i : Bool × Bool => resE A X i.1 i.2) (fun i => B * c * θ ^ i.1.toNat * θ ^ i.2.toNat)
    (fun _ => by positivity) (fun s φ hφ y => ?_) (fun f hf s φ hφ y => ?_)
    fun f hf => by simpa using hf 1 φ (by simpa) β
  --> main : |excess l X φ ⬝ᵥ β| ≤ ∑ i, B * c * θ ^ i.1.toNat * θ ^ i.2.toNat * (c' * fro (resE A X i.1 i.2 * D))
  · rw [h.has_gen h0 h1 (X := X) hφ]
    --> ⊢ |excess l X φ ⬝ᵥ β + ∑ a, (integ l fun η => φ (cons a η)) ⬝ᵥ rese A X β a| ≤ …
    refine (abs_add_le _ _).trans ((add_le_add main ((abs_sum_le_sum_abs _ _).trans
      (sum_le_sum fun a _ => h.bound ((hφ.comp θ0 h1.le a).mono θ0 h1.le) _))).trans_eq ?_)
    --> ⊢ ∑ i, B * c * θ ^ i.1.toNat * θ ^ i.2.toNat * (c' * fro (resE A X i.1 i.2 * D)) + ∑ i, B * θ ^ i.toNat * (c * nrm (rese A X β i)) = …
    simp only [Fintype.sum_prod_type, Fintype.sum_bool]
    ring
  --> hφ✝ : Bd θ' B φ✝;  s : ℝ;  hφ : Bd θ' (B * s) φ;  y : ι → ℝ
  --> ⊢ |excess l X φ ⬝ᵥ y| ≤ s * ((B * c * (C + ∑ a, θ ^ a.toNat * fro (X a))) • fun y => nrm (1 *ᵥ y)) y
  · have b0 := h.bound (hC hφ) y
    --> b0 : |integ l (bulk φ) ⬝ᵥ y| ≤ B * s * C * (c * nrm y)
    have b1 (a : Bool) : |integ l (fun η => φ (Front.cons a η)) ⬝ᵥ X a *ᵥ y|
        ≤ B * s * θ ^ a.toNat * (c * (fro (X a) * nrm y)) := by
      have := hφ.nonneg
      --> this : 0 ≤ B * s
      refine (h.bound ((hφ.comp θ0 h1.le a).mono θ0 h1.le) _).trans ?_
      --> ⊢ B * s * θ ^ a.toNat * (c * nrm (X a *ᵥ y)) ≤ B * s * θ ^ a.toNat * (c * (fro (X a) * nrm y))
      gcongr
      --> ⊢ nrm (X a *ᵥ y) ≤ fro (X a) * nrm y
      exact nrm_mulVec_le _ _
    simp only [excess, add_dotProduct, sum_dotProduct, ← dotProduct_mulVec]
    --> ⊢ |integ l (bulk φ) ⬝ᵥ y + ∑ x, (integ l fun η => φ (cons x η)) ⬝ᵥ X x *ᵥ y| ≤ …
    refine (abs_add_le _ _).trans ((add_le_add b0 ((abs_sum_le_sum_abs _ _).trans
      (sum_le_sum fun a _ => b1 a))).trans_eq ?_)
    --> ⊢ B * s * C * (c * nrm y) + ∑ i, B * s * θ ^ i.toNat * (c * (fro (X i) * nrm y)) = …
    simp
    --> ⊢ B * s * C * (c * nrm y) + (B * s * θ * (c * (fro (X true) * nrm y)) + B * s * (c * (fro (X false) * nrm y))) = s * (B * c * (C + (θ * fro (X true) + fro (X false))) * nrm y)
    ring
  --> hφ✝ : Bd θ' B φ✝;  f : (ι → ℝ) → ℝ
  --> hf : ∀ (s : ℝ) (φ : ℕ → ℝ), Bd θ' (B * s) φ → ∀ (y : ι → ℝ), |excess l X φ ⬝ᵥ y| ≤ s * f y;  s : ℝ
  --> hφ : Bd θ' (B * s) φ;  y : ι → ℝ
  --> ⊢ |excess l X φ ⬝ᵥ y| ≤ s * ((branch θ fun a => of fun i j => if i = o then 0 else A a i j) f + ∑ i, (B * c * θ ^ i.1.toNat * θ ^ i.2.toNat) • fun y => nrm (resE A X i.1 i.2 *ᵥ y)) y
  · rw [h.excess_eq h0 h1 hφ]
    --> ⊢ |(∑ b, (excess l X fun η => φ (cons b η)) ᵥ* A b + ∑ a, ∑ b, (integ l fun η => φ (cons b (cons a η))) ᵥ* resE A X a b) ⬝ᵥ y| ≤ …
    simp only [drop (hφ.comp θ0 h1.le _), add_dotProduct, sum_dotProduct, ← dotProduct_mulVec]
    --> ⊢ |∑ x, (excess l X fun η => φ (cons x η)) ⬝ᵥ (of fun i j => if i = o then 0 else A x i j) *ᵥ y + ∑ x, ∑ x_1, (integ l fun η => φ (cons x_1 (cons x η))) ⬝ᵥ resE A X x x_1 *ᵥ y| ≤ …
    refine (abs_add_le _ _).trans ((add_le_add ((abs_sum_le_sum_abs _ _).trans
      (sum_le_sum fun a _ => hf _ _ (mul_assoc B s _ ▸ hφ.comp θ0 h1.le a) _))
      ((abs_sum_le_sum_abs _ _).trans (sum_le_sum fun a _ => (abs_sum_le_sum_abs _ _).trans
      (sum_le_sum fun b _ => h.bound (((hφ.comp θ0 h1.le b).comp θ0 h1.le a).mono θ0 h1.le) _)))).trans_eq ?_)
    --> ⊢ ∑ i, s * θ ^ i.toNat * f ((of fun i_1 j => if i_1 = o then 0 else A i i_1 j) *ᵥ y) + ∑ i, ∑ i_1, B * s * θ ^ i_1.toNat * θ ^ i.toNat * (c * nrm (resE A X i i_1 *ᵥ y)) = …
    simp [branch, Fintype.sum_prod_type]
    ring

end
end Front

end

section -- F.Weak



/-! A corrector given by a weighted automaton, whose drift is nearly constant. -/

namespace Front
open Finset Matrix
noncomputable section

variable {κ : Type} [Fintype κ] [DecidableEq κ] {o : κ} {C Y : Bool → Matrix κ κ ℝ} {ψ Ψ : ℕ → κ → ℝ}

/-- The error in the local cancellation, for a pair of sites. -/
def resF (C Y : Bool → Matrix κ κ ℝ) (a b : Bool) : Matrix κ κ ℝ :=
  C a * Y b - Y a * C b + if a = b then 0
    else (24 : ℝ) • (C b * C a) + C false * C false - (25 : ℝ) • (C a * C b)

/-- The error in the local cancellation, at the tip. -/
def resf (o : κ) (C Y : Bool → Matrix κ κ ℝ) (z : κ → ℝ) (v : ℝ) (a : Bool) : κ → ℝ :=
  ((24 : ℝ) • (z ᵥ* C true) + z ᵥ* C false - (25 : ℝ) • z) ᵥ* C a + z ᵥ* Y a
    + ((if a then 1 else 25) - v) • Pi.single o 1
    + if a then (24 : ℝ) • z + z ᵥ* C false - (25 : ℝ) • (z ᵥ* C true) else 0

structure Cor (o : κ) (C Y : Bool → Matrix κ κ ℝ) (ψ Ψ : ℕ → κ → ℝ) : Prop where
  zero : ψ 0 = Pi.single o 1
  step : ∀ a η, ψ (Front.cons a η) = C a *ᵥ ψ η
  one : ∀ η, ψ η o = 1
  Zero : Ψ 0 = 0
  Step : ∀ a η, Ψ (Front.cons a η) = C a *ᵥ Ψ η + resF C Y a (hd η) *ᵥ ψ (tl η)
  kill : Y false *ᵥ ψ 0 = 0

theorem exists_cor (row : ∀ a, C a o = Pi.single o 1) (col : C false *ᵥ Pi.single o 1 = Pi.single o 1)
    (kill : Y false *ᵥ Pi.single o 1 = 0) : ∃ ψ Ψ, Cor o C Y ψ Ψ := by
  obtain ⟨ψ, zero, step⟩ : ∃ ψ : ℕ → κ → ℝ, ψ 0 = Pi.single o 1 ∧ ∀ a η, ψ (Front.cons a η) = C a *ᵥ ψ η :=
    ⟨Front.fold (Pi.single o 1) fun a _ v => C a *ᵥ v, fold_zero _ _, Front.fold_cons col⟩
  refine ⟨ψ, Front.fold 0 fun a η v => C a *ᵥ v + resF C Y a (hd η) *ᵥ ψ (tl η), zero, step, fun η => ?_,
    fold_zero _ _, Front.fold_cons ?_, zero ▸ kill⟩
  --> η : ℕ  ⊢ ψ η o = 1
  · induction η using cons_ind with
    --> ⊢ ψ 0 o = 1
    | zero => simp [zero]
    --> a : Bool;  ih : ψ η o = 1  ⊢ ψ (cons a η) o = 1
    | cons a η ih => simp [step, mulVec, row, ih]
  --> ⊢ C false *ᵥ 0 + resF C Y false (hd 0) *ᵥ ψ (tl 0) = 0
  · simp only [resF, hd_zero, tl_zero, zero, if_true, add_zero, sub_mulVec, ← mulVec_mulVec, col, kill,
      mulVec_zero, sub_self]

variable (h : Cor o C Y ψ Ψ)
include h

theorem Cor.bulk_eq (z : κ → ℝ) (η : ℕ) :
    bulk (fun ζ => z ⬝ᵥ ψ ζ) η = z ⬝ᵥ Ψ η + z ⬝ᵥ Y (hd η) *ᵥ ψ (tl η) := by
  induction η using cons_ind generalizing z with
  --> ⊢ bulk (fun ζ => z ⬝ᵥ ψ ζ) 0 = z ⬝ᵥ Ψ 0 + z ⬝ᵥ Y (hd 0) *ᵥ ψ (tl 0)
  | zero => simp [h.Zero, h.kill]
  | cons a η ih =>
    --> a : Bool;  ih : ∀ (z : κ → ℝ), bulk (fun ζ => z ⬝ᵥ ψ ζ) η = z ⬝ᵥ Ψ η + z ⬝ᵥ Y (hd η) *ᵥ ψ (tl η)
    --> ⊢ bulk (fun ζ => z ⬝ᵥ ψ ζ) (cons a η) = z ⬝ᵥ Ψ (cons a η) + z ⬝ᵥ Y (hd (cons a η)) *ᵥ ψ (tl (cons a η))
    rw [bulk_cons]
    --> ⊢ bond (fun ζ => z ⬝ᵥ ψ ζ) a (hd η) (tl η) + bulk (fun ζ => z ⬝ᵥ ψ (cons a ζ)) η = …
    simp only [h.step, dotProduct_mulVec, ih]
    --> ⊢ … + (z ᵥ* C a ⬝ᵥ Ψ η + z ᵥ* C a ᵥ* Y (hd η) ⬝ᵥ ψ (tl η)) = z ⬝ᵥ Ψ (cons a η) + z ᵥ* Y (hd (cons a η)) ⬝ᵥ ψ (tl (cons a η))
    obtain ⟨b, η, rfl⟩ := exists_cons η
    --> b : Bool
    --> ih : ∀ (z : κ → ℝ), bulk (fun ζ => z ⬝ᵥ ψ ζ) (cons b η) = z ⬝ᵥ Ψ (cons b η) + z ⬝ᵥ Y (hd (cons b η)) *ᵥ ψ (tl (cons b η))
    --> ⊢ bond (fun ζ => z ⬝ᵥ ψ ζ) a (hd (cons b η)) (tl (cons b η)) + (z ᵥ* C a ⬝ᵥ Ψ (cons b η) + z ᵥ* C a ᵥ* Y (hd (cons b η)) ⬝ᵥ ψ (tl (cons b η))) = z ⬝ᵥ Ψ (cons a (cons b η)) + z ᵥ* Y (hd (cons a (cons b η))) ⬝ᵥ ψ (tl (cons a (cons b η)))
    rw [h.Step a]
    --> ⊢ … = z ⬝ᵥ (C a *ᵥ Ψ (cons b η) + resF C Y a (hd (cons b η)) *ᵥ ψ (tl (cons b η))) + …
    cases a <;> cases b <;>
      simp [bond, resF, h.step, ← dotProduct_mulVec, add_mulVec, sub_mulVec, smul_mulVec] <;> ring

theorem Cor.drift_eq (z : κ → ℝ) (v : ℝ) (η : ℕ) :
    speed η + gen (fun ζ => z ⬝ᵥ ψ ζ) η - v = z ⬝ᵥ Ψ η + resf o C Y z v (hd η) ⬝ᵥ ψ (tl η) := by
  obtain ⟨a, η, rfl⟩ := exists_cons η
  --> a : Bool
  --> ⊢ speed (cons a η) + gen (fun ζ => z ⬝ᵥ ψ ζ) (cons a η) - v = z ⬝ᵥ Ψ (cons a η) + resf o C Y z v (hd (cons a η)) ⬝ᵥ ψ (tl (cons a η))
  rw [gen, h.bulk_eq]
  --> ⊢ speed (cons a η) + (z ⬝ᵥ Ψ (cons a η) + z ⬝ᵥ Y (hd (cons a η)) *ᵥ ψ (tl (cons a η)) + edge (fun ζ => z ⬝ᵥ ψ ζ) (cons a η)) - v = …
  cases a <;> simp [speed, edge, resf, h.step, ← dotProduct_mulVec, h.one] <;> ring

theorem Cor.nrm_le {ρ : ℝ} (k : Bool → ℝ) (hρ : 1 ≤ ρ) (k0 : ∀ a, 0 ≤ k a)
    (hC : ∀ a y, nrm (C a *ᵥ y) ^ 2 ≤ k a * nrm y ^ 2 + (1 - k a) * ρ ^ 2 * y o ^ 2) (η : ℕ) :
    nrm (ψ η) ≤ ρ := by
  refine le_of_sq_le_sq ?_ (by linarith)
  --> ⊢ nrm (ψ η) ^ 2 ≤ ρ ^ 2
  induction η using cons_ind with
  --> ⊢ nrm (ψ 0) ^ 2 ≤ ρ ^ 2
  | zero => simpa [h.zero, nrm_sq, Pi.single_apply] using one_le_pow₀ hρ (n := 2)
  | cons a η ih =>
    --> a : Bool;  ih : nrm (ψ η) ^ 2 ≤ ρ ^ 2  ⊢ nrm (ψ (cons a η)) ^ 2 ≤ ρ ^ 2
    rw [h.step]
    --> ⊢ nrm (C a *ᵥ ψ η) ^ 2 ≤ ρ ^ 2
    refine (hC a _).trans ?_
    --> ⊢ k a * nrm (ψ η) ^ 2 + (1 - k a) * ρ ^ 2 * ψ η o ^ 2 ≤ ρ ^ 2
    rw [h.one]
    --> ⊢ k a * nrm (ψ η) ^ 2 + (1 - k a) * ρ ^ 2 * 1 ^ 2 ≤ ρ ^ 2
    linarith [mul_le_mul_of_nonneg_left ih (k0 a)]

theorem Cor.Nrm_le {ρ e : ℝ} (k : Bool → ℝ) (D : Matrix κ κ ℝ) (hρ : ∀ η, nrm (ψ η) ≤ ρ) (e0 : 0 ≤ e)
    (k0 : ∀ a, 0 ≤ k a) (k1 : ∀ a, k a ≤ 1) (row : ∀ a, C a o = Pi.single o 1)
    (row' : ∀ a b, resF C Y a b o = 0)
    (hC : ∀ a y, y o = 0 → nrm ((D * C a) *ᵥ y) ≤ k a * nrm (D *ᵥ y))
    (hF : ∀ a b y, nrm ((D * resF C Y a b) *ᵥ y) ≤ (1 - k a) * e * nrm y) (η : ℕ) :
    nrm (D *ᵥ Ψ η) ≤ e * ρ := by
  have (η : ℕ) : Ψ η o = 0 := by
    induction η using cons_ind with
    --> ⊢ Ψ 0 o = 0
    | zero => simp [h.Zero]
    --> a : Bool;  ih : Ψ η o = 0  ⊢ Ψ (cons a η) o = 0
    | cons a η ih => simp [h.Step, mulVec, row, row', ih]
  induction η using cons_ind with
  --> ⊢ nrm (D *ᵥ Ψ 0) ≤ e * ρ
  | zero => simpa [h.Zero, nrm] using mul_nonneg e0 ((nrm_nonneg _).trans (hρ 0))
  | cons a η ih =>
    --> a : Bool;  ih : nrm (D *ᵥ Ψ η) ≤ e * ρ  ⊢ nrm (D *ᵥ Ψ (cons a η)) ≤ e * ρ
    rw [h.Step, mulVec_add, mulVec_mulVec, mulVec_mulVec]
    --> ⊢ nrm ((D * C a) *ᵥ Ψ η + (D * resF C Y a (hd η)) *ᵥ ψ (tl η)) ≤ e * ρ
    refine (nrm_add_le _ _).trans ((add_le_add (hC _ _ (this η)) (hF _ _ _)).trans ?_)
    --> ⊢ k a * nrm (D *ᵥ Ψ η) + (1 - k a) * e * nrm (ψ (tl η)) ≤ e * ρ
    linarith [mul_le_mul_of_nonneg_left ih (k0 a),
      mul_le_mul_of_nonneg_left (hρ (tl η)) (mul_nonneg (sub_nonneg.2 (k1 a)) e0)]

end
end Front

end

section -- F.Poisson


/-! A Lyapunov function for returns to the configuration without holes solves the Poisson equation. -/

namespace Front
open Filter Topology

structure Lyapunov (V : ℕ → ℝ) : Prop where
  nonneg : ∀ η, 0 ≤ V η
  lin : Lin V
  drift : ∀ η, η ≠ 0 → gen V η ≤ -1

theorem Lyapunov.dirichlet {V g : ℕ → ℝ} {G : ℝ} (hV : Lyapunov V) (g0 : ∀ η, 0 ≤ g η)
    (gG : ∀ η, g η ≤ G) :
    ∃ a, Tame a ∧ a 0 = 0 ∧ (∀ η, 0 ≤ a η ∧ a η ≤ G * V η) ∧ ∀ η, η ≠ 0 → gen a η + g η = 0 := by
  have hG : 0 ≤ G := (g0 0).trans (gG 0)
  choose R R1 hR using gen_pos
  --> R : ℕ → ℝ;  R1 : ∀ (η : ℕ), 1 ≤ R η
  --> hR : ∀ (η : ℕ) (φ : ℕ → ℝ), (∀ (ζ : ℕ), 0 ≤ φ ζ) → 0 ≤ gen φ η + R η * φ η
  have R0 (η) : 0 < R η := one_pos.trans_le (R1 η)
  let T (φ : ℕ → ℝ) (η : ℕ) : ℝ := if η = 0 then 0 else φ η + (gen φ η + g η) / R η
  have mono : Monotone T := fun φ ψ h η => by
    --> φ ψ : ℕ → ℝ;  h : φ ≤ ψ;  η : ℕ  ⊢ T φ η ≤ T ψ η
    have := hR η (fun ζ => ψ ζ - φ ζ) fun ζ => sub_nonneg.2 (h ζ)
    --> this : 0 ≤ gen (fun ζ => ψ ζ - φ ζ) η + R η * (ψ η - φ η)
    rw [gen_sub] at this
    --> this : 0 ≤ gen ψ η - gen φ η + R η * (ψ η - φ η)
    have := R0 η
    --> this : 0 < R η
    simp only [T]
    --> ⊢ (if η = 0 then 0 else φ η + (gen φ η + g η) / R η) ≤ if η = 0 then 0 else ψ η + (gen ψ η + g η) / R η
    split_ifs
    --> h✝ : η = 0  ⊢ 0 ≤ 0
    · rfl
    --> h✝ : ¬η = 0  ⊢ φ η + (gen φ η + g η) / R η ≤ ψ η + (gen ψ η + g η) / R η
    · field_simp
      --> ⊢ φ η * R η + (gen φ η + g η) ≤ R η * ψ η + (gen ψ η + g η)
      linarith
  have cont : Continuous T := continuous_pi fun η => by
    --> η : ℕ  ⊢ Continuous fun a => T a η
    have := continuous_gen η
    --> this : Continuous fun φ => gen φ η
    simp only [T]
    --> ⊢ Continuous fun a => if η = 0 then 0 else a η + (gen a η + g η) / R η
    split_ifs <;> fun_prop
  let s (k : ℕ) : ℕ → ℝ := T^[k] fun _ => 0
  have succ (k) : s (k + 1) = T (s k) := Function.iterate_succ_apply' ..
  have smono : Monotone s := mono.monotone_iterate_of_le_map fun η => by
    --> η : ℕ  ⊢ 0 ≤ T (fun x => 0) η
    have := div_nonneg (g0 η) (R0 η).le
    --> this : 0 ≤ g η / R η
    simp only [T]
    --> ⊢ 0 ≤ if η = 0 then 0 else 0 + (gen (fun x => 0) η + g η) / R η
    split_ifs <;> simp [this]
  have sV (k) : s k ≤ fun η => G * V η := by
    induction k with
    --> ⊢ s 0 ≤ fun η => G * V η
    | zero => exact fun η => mul_nonneg hG (hV.nonneg η)
    | succ k ih =>
      --> ih : s k ≤ fun η => G * V η  ⊢ s (k + 1) ≤ fun η => G * V η
      rw [succ]
      --> ⊢ T (s k) ≤ fun η => G * V η
      refine (mono ih).trans fun η => ?_
      --> η : ℕ  ⊢ T (fun η => G * V η) η ≤ G * V η
      simp only [T, gen_mul]
      --> ⊢ (if η = 0 then 0 else G * V η + (G * gen V η + g η) / R η) ≤ G * V η
      split_ifs with h
      --> h : η = 0  ⊢ 0 ≤ G * V η
      · exact mul_nonneg hG (hV.nonneg η)
      --> h : ¬η = 0  ⊢ G * V η + (G * gen V η + g η) / R η ≤ G * V η
      · exact add_le_of_nonpos_right
          (div_nonpos_of_nonpos_of_nonneg (by nlinarith [hV.drift η h, gG η]) (R0 η).le)
  have sB (k : ℕ) : s k ≤ fun _ => k * G := by
    induction k with
    --> ⊢ s 0 ≤ fun x => ↑0 * G
    | zero => simp [s]
    | succ k ih =>
      --> ih : s k ≤ fun x => ↑k * G  ⊢ s (k + 1) ≤ fun x => ↑(k + 1) * G
      rw [succ]
      --> ⊢ T (s k) ≤ fun x => ↑(k + 1) * G
      refine (mono ih).trans fun η => ?_
      --> η : ℕ  ⊢ T (fun x => ↑k * G) η ≤ ↑(k + 1) * G
      simp only [T, gen_const, zero_add]
      --> ⊢ (if η = 0 then 0 else ↑k * G + g η / R η) ≤ ↑(k + 1) * G
      split_ifs with h
      --> h : η = 0  ⊢ 0 ≤ ↑(k + 1) * G
      · positivity
      --> h : ¬η = 0  ⊢ ↑k * G + g η / R η ≤ ↑(k + 1) * G
      · push_cast
        --> ⊢ ↑k * G + g η / R η ≤ (↑k + 1) * G
        linarith [div_le_self (g0 η) (R1 η), gG η]
  --> sB : ∀ (k : ℕ), s k ≤ fun x => ↑k * G
  obtain ⟨a, lim⟩ : ∃ a, Tendsto s atTop (𝓝 a) :=
    ⟨_, tendsto_pi_nhds.2 fun η =>
      tendsto_atTop_ciSup (fun _ _ h => smono h η) ⟨_, Set.forall_mem_range.2 fun k => sV k η⟩⟩
  have sa (k) : s k ≤ a := smono.ge_of_tendsto lim k
  have aV : ∀ η, a η ≤ G * V η := le_of_tendsto' lim sV
  have fix : T a = a := isFixedPt_of_tendsto_iterate lim cont.continuousAt
  have eq (η) (h : η ≠ 0) : gen a η + g η = 0 := by simpa [T, h, (R0 η).ne'] using congrFun fix η
  refine ⟨a, fun ε hε => ?_, by simpa [T] using (congrFun fix 0).symm, fun η => ⟨sa 0 η, aV η⟩, eq⟩
  --> ε : ℝ;  hε : ε > 0  ⊢ ∃ W, Lin W ∧ ∀ (η : ℕ), |a η| ≤ W η ∧ gen W η ≤ ε
  obtain ⟨k, hk⟩ := ((((continuous_gen 0).tendsto a).comp lim).eventually_const_lt
    (sub_lt_self _ hε)).exists
  --> k : ℕ;  hk : gen a 0 - ε < ((fun φ => gen φ 0) ∘ s) k
  have le (η) : |a η| ≤ a η - s k η + k * G := by
    rw [abs_of_nonneg (sa 0 η)]
    --> ⊢ a η ≤ a η - s k η + ↑k * G
    linarith [show s k η ≤ k * G from sB k η]
  refine ⟨fun η => a η - s k η + k * G, hV.lin.mono G (k * G) fun η => ?_, fun η => ⟨le η, ?_⟩⟩
  --> η : ℕ  ⊢ |a η - s k η + ↑k * G| ≤ G * V η + ↑k * G
  · rw [abs_of_nonneg ((abs_nonneg _).trans (le η))]
    --> ⊢ a η - s k η + ↑k * G ≤ G * V η + ↑k * G
    linarith [aV η, show 0 ≤ s k η from smono k.zero_le η]
  --> η : ℕ  ⊢ gen (fun η => a η - s k η + ↑k * G) η ≤ ε
  · rw [gen_add, gen_sub, gen_const]
    --> ⊢ gen a η - gen (s k) η + 0 ≤ ε
    by_cases h : η = 0
    --> h : η = 0
    · subst h
      --> ⊢ gen a 0 - gen (s k) 0 + 0 ≤ ε
      linarith [show gen a 0 - ε < gen (s k) 0 from hk]
    --> h : ¬η = 0
    · have : s k η ≤ T (s k) η := succ k ▸ smono k.le_succ η
      simp only [T, if_neg h, le_add_iff_nonneg_right, le_div_iff₀ (R0 η)] at this
      --> this : 0 * R η ≤ gen (s k) η + g η
      linarith [eq η h]

theorem Lyapunov.poisson {V g : ℕ → ℝ} {G : ℝ} (hV : Lyapunov V) (hg : ∀ η, |g η| ≤ G) :
    ∃ γ u, Tame u ∧ (∀ η, |u η| ≤ (G + |γ|) * V η) ∧ ∀ η, gen u η = γ - g η := by
  have hG : 0 ≤ G := (abs_nonneg _).trans (hg 0)
  obtain ⟨a, ta, -, ba, ea⟩ := hV.dirichlet (g := fun η => max (g η) 0) (fun _ => le_max_right ..)
    fun η => max_le ((le_abs_self _).trans (hg η)) hG
  --> a : ℕ → ℝ;  ta : Tame a;  ba : ∀ (η : ℕ), 0 ≤ a η ∧ a η ≤ G * V η
  --> ea : ∀ (η : ℕ), η ≠ 0 → gen a η + max (g η) 0 = 0
  obtain ⟨b, tb, -, bb, eb⟩ := hV.dirichlet (g := fun η => max (-g η) 0) (fun _ => le_max_right ..)
    fun η => max_le ((neg_le_abs _).trans (hg η)) hG
  --> b : ℕ → ℝ;  tb : Tame b;  bb : ∀ (η : ℕ), 0 ≤ b η ∧ b η ≤ G * V η
  --> eb : ∀ (η : ℕ), η ≠ 0 → gen b η + max (-g η) 0 = 0
  obtain ⟨τ, tτ, τ0, bτ, eτ⟩ := hV.dirichlet (g := fun _ => 1) (fun _ => zero_le_one) fun _ => le_rfl
  --> τ : ℕ → ℝ;  tτ : Tame τ;  τ0 : τ 0 = 0;  bτ : ∀ (η : ℕ), 0 ≤ τ η ∧ τ η ≤ 1 * V η
  --> eτ : ∀ (η : ℕ), η ≠ 0 → gen τ η + 1 = 0
  have pos : 0 ≤ gen τ 0 := by
    obtain ⟨R, -, h⟩ := gen_pos 0
    --> R : ℝ;  h : ∀ (φ : ℕ → ℝ), (∀ (ζ : ℕ), 0 ≤ φ ζ) → 0 ≤ gen φ 0 + R * φ 0
    simpa [τ0] using h τ fun η => (bτ η).1
  obtain ⟨γ, hγ⟩ : ∃ γ, γ * (gen τ 0 + 1) = gen a 0 - gen b 0 + g 0 :=
    ⟨_, div_mul_cancel₀ _ (by positivity)⟩
  refine ⟨γ, _, (ta.lin tb 1 (-1)).lin tτ 1 (-γ), fun η => (abs_add_le _ _).trans ?_, fun η => ?_⟩
  --> η : ℕ  ⊢ |1 * (1 * a η + -1 * b η)| + |-γ * τ η| ≤ (G + |γ|) * V η
  · rw [add_mul G, abs_mul (-γ), abs_neg, abs_of_nonneg (bτ η).1]
    --> ⊢ |1 * (1 * a η + -1 * b η)| + |γ| * τ η ≤ G * V η + |γ| * V η
    gcongr
    --> ⊢ |1 * (1 * a η + -1 * b η)| ≤ G * V η
    · rw [abs_le]
      --> ⊢ -(G * V η) ≤ 1 * (1 * a η + -1 * b η) ∧ 1 * (1 * a η + -1 * b η) ≤ G * V η
      constructor <;> linarith [(ba η).1, (ba η).2, (bb η).1, (bb η).2]
    --> ⊢ τ η ≤ V η
    · linarith [(bτ η).2]
  --> η : ℕ  ⊢ gen (fun η => 1 * (1 * a η + -1 * b η) + -γ * τ η) η = γ - g η
  · rw [gen_lin, gen_lin]
    --> ⊢ 1 * (1 * gen a η + -1 * gen b η) + -γ * gen τ η = γ - g η
    by_cases h : η = 0
    --> h : η = 0
    · subst h
      --> ⊢ 1 * (1 * gen a 0 + -1 * gen b 0) + -γ * gen τ 0 = γ - g 0
      linarith
    --> h : ¬η = 0
    · linear_combination ea η h - eb η h - γ * eτ η h - max_zero_sub_max_neg_zero_eq_self (g η)

end Front

end

section -- F.Chain


/-! The finite chain: a comparison principle, and a Lyapunov function that keeps site `0` occupied. -/

namespace Front
open Finset Problem
noncomputable section

def exch (i : ℕ) (S : Finset ℕ) : Finset ℕ := S.image (Equiv.swap i (i + 1))

def pair (F : Finset ℕ → ℝ) (S : Finset ℕ) (i : ℕ) : ℝ :=
  24 * F (exch i S) + F (spread i S) - 25 * F S

def step (N : ℕ) (F : Finset ℕ → ℝ) (S : Finset ℕ) : ℝ := ∑ i ∈ range N, pair F S i

def tip (S : Finset ℕ) : ℕ := S.sup id

variable {S : Finset ℕ} {i x N : ℕ}

theorem le_tip (h : x ∈ S) : x ≤ tip S := le_sup (f := id) h

theorem tip_mem (h : S.Nonempty) : tip S ∈ S := by
  obtain ⟨x, hx, e⟩ := exists_mem_eq_sup S h id
  --> x : ℕ;  hx : x ∈ S;  e : S.sup id = id x
  rwa [tip, e]

theorem mem_exch :
    x ∈ exch i S ↔ if x = i then i + 1 ∈ S else if x = i + 1 then i ∈ S else x ∈ S := by
  simp only [exch, mem_image, Equiv.swap_apply_eq_iff, exists_eq_right]
  --> ⊢ (Equiv.swap i (i + 1)) x ∈ S ↔ if x = i then i + 1 ∈ S else if x = i + 1 then i ∈ S else x ∈ S
  rw [Equiv.swap_apply_def]
  --> ⊢ (if x = i then i + 1 else if x = i + 1 then i else x) ∈ S ↔ …
  split_ifs <;> rfl

theorem mem_spread : x ∈ spread i S ↔ if x = i ∨ x = i + 1 then i ∈ S ∨ i + 1 ∈ S else x ∈ S := by
  unfold spread
  --> ⊢ (x ∈ if i ∈ S ∨ i + 1 ∈ S then S ∪ {i, i + 1} else S) ↔ if x = i ∨ x = i + 1 then i ∈ S ∨ i + 1 ∈ S else x ∈ S
  grind

theorem exch_nonempty (h : S.Nonempty) : (exch i S).Nonempty := h.image _

theorem spread_nonempty (h : S.Nonempty) : (spread i S).Nonempty :=
  h.mono fun x => by rw [mem_spread]; /-> ⊢ x ∈ S → if x = i ∨ x = i + 1 then i ∈ S ∨ i + 1 ∈ S else x ∈ S -/ grind

theorem tip_exch : tip (exch i S) ≤ tip S + if i = tip S then 1 else 0 :=
  Finset.sup_le fun x hx => by
    --> ⊢ id x ≤ tip S + if i = tip S then 1 else 0
    have := @le_tip S
    --> this : ∀ {x : ℕ}, x ∈ S → x ≤ tip S
    rw [mem_exch] at hx
    --> hx : if x = i then i + 1 ∈ S else if x = i + 1 then i ∈ S else x ∈ S
    grind

theorem tip_spread : tip (spread i S) ≤ tip S + if i = tip S then 1 else 0 :=
  Finset.sup_le fun x hx => by
    --> ⊢ id x ≤ tip S + if i = tip S then 1 else 0
    have := @le_tip S
    --> this : ∀ {x : ℕ}, x ∈ S → x ≤ tip S
    rw [mem_spread] at hx
    --> hx : if x = i ∨ x = i + 1 then i ∈ S ∨ i + 1 ∈ S else x ∈ S
    grind

theorem pair_eq_zero (F : Finset ℕ → ℝ) (h : i ∈ S ↔ i + 1 ∈ S) : pair F S i = 0 := by
  have h1 : exch i S = S := by ext; rw [mem_exch]; /-> ⊢ (if a✝ = i then i + 1 ∈ S else if a✝ = i + 1 then i ∈ S else a✝ ∈ S) ↔ a✝ ∈ S -/ grind
  have h2 : spread i S = S := by ext; rw [mem_spread]; /-> ⊢ (if a✝ = i ∨ a✝ = i + 1 then i ∈ S ∨ i + 1 ∈ S else a✝ ∈ S) ↔ a✝ ∈ S -/ grind
  rw [pair, h1, h2]
  --> ⊢ 24 * F S + F S - 25 * F S = 0
  ring

theorem step_lin (F G : Finset ℕ → ℝ) (s t c : ℝ) :
    step N (fun S => s * F S + t * G S + c) S = s * step N F S + t * step N G S := by
  simp only [step, mul_sum, ← sum_add_distrib, pair]
  --> ⊢ ∑ i ∈ range N, (24 * (s * F (exch i S) + t * G (exch i S) + c) + (s * F (spread i S) + t * G (spread i S) + c) - 25 * (s * F S + t * G S + c)) = ∑ x ∈ range N, (s * (24 * F (exch x S) + F (spread x S) - 25 * F S) + t * (24 * G (exch x S) + G (spread x S) - 25 * G S))
  exact sum_congr rfl fun _ _ => by ring

theorem notReached_nonneg (N k : ℕ) (S : Finset ℕ) : 0 ≤ notReached N k S := by
  induction k generalizing S with
  --> ⊢ 0 ≤ notReached N 0 S
  | zero => rw [notReached]; /-> ⊢ 0 ≤ if N ∈ S then 0 else 1 -/ positivity
  | succ k ih =>
    --> ih : ∀ (S : Finset ℕ), 0 ≤ notReached N k S  ⊢ 0 ≤ notReached N (k + 1) S
    rw [notReached]
    --> ⊢ 0 ≤ if N ∈ S then 0 else (∑ i ∈ range N, (24 * notReached N k (image (⇑(Equiv.swap i (i + 1))) S) + notReached N k (spread i S))) / (25 * ↑N)
    split_ifs
    --> h✝ : N ∈ S  ⊢ 0 ≤ 0
    · rfl
    --> h✝ : N ∉ S
    --> ⊢ 0 ≤ (∑ i ∈ range N, (24 * notReached N k (image (⇑(Equiv.swap i (i + 1))) S) + notReached N k (spread i S))) / (25 * ↑N)
    · exact div_nonneg (sum_nonneg fun i _ => add_nonneg (mul_nonneg (by norm_num) (ih _)) (ih _))
        (by positivity)

theorem comparison {F : Finset ℕ → ℝ} {B c : ℝ} (h0 : ∀ S, S.Nonempty → tip S = N → F S ≤ 0)
    (hB : ∀ S, S.Nonempty → tip S ≤ N → F S ≤ B)
    (hF : ∀ S, S.Nonempty → tip S < N → -(25 * N * c) ≤ step N F S) (K : ℕ) (hS : S.Nonempty)
    (hN : tip S ≤ N) : F S ≤ c * ∑ k ∈ range K, notReached N k S + B * notReached N K S := by
  have reached (S : Finset ℕ) (h : N ∈ S) (k) : notReached N k S = 0 := by
    cases k <;> simp [notReached, h]
  replace h0 (S hS) (hN : tip S ≤ N) (h : N ∈ S) := h0 S hS (hN.antisymm (le_tip h))
  --> h0 : ∀ (S : Finset ℕ), S.Nonempty → tip S ≤ N → N ∈ S → F S ≤ 0
  induction K generalizing S with
  --> ⊢ F S ≤ c * ∑ k ∈ range 0, notReached N k S + B * notReached N 0 S
  | zero => by_cases h : N ∈ S <;> simp [notReached, h, h0 S hS hN, hB S hS hN]
  | succ K ih =>
    --> ih : ∀ {S : Finset ℕ}, S.Nonempty → tip S ≤ N → F S ≤ c * ∑ k ∈ range K, notReached N k S + B * notReached N K S
    --> ⊢ F S ≤ c * ∑ k ∈ range (K + 1), notReached N k S + B * notReached N (K + 1) S
    by_cases h : N ∈ S
    --> h : N ∈ S
    · simp [reached S h, h0 S hS hN h]
    --> h : N ∉ S
    have lt : tip S < N := hN.lt_of_ne fun e => h (e ▸ tip_mem hS)
    have pos : (0 : ℝ) < N := by exact_mod_cast lt.pos
    have e (k) : 25 * N * notReached N (k + 1) S
        = ∑ i ∈ range N, (24 * notReached N k (exch i S) + notReached N k (spread i S)) := by
      rw [notReached, if_neg h, mul_div_cancel₀ _ (by positivity)]
      --> ⊢ ∑ i ∈ range N, (24 * notReached N k (image (⇑(Equiv.swap i (i + 1))) S) + notReached N k (spread i S)) = …
      rfl
    have : step N F S ≤ c * (25 * N * ∑ k ∈ range K, notReached N (k + 1) S)
        + B * (25 * N * notReached N (K + 1) S) - ∑ _ ∈ range N, 25 * F S := by
      rw [mul_sum]
      --> ⊢ step N F S ≤ c * ∑ i ∈ range K, 25 * ↑N * notReached N (i + 1) S + … - ∑ x ∈ range N, 25 * F S
      simp only [e]
      --> ⊢ step N F S ≤ c * ∑ x ∈ range K, ∑ i ∈ range N, (24 * notReached N x (exch i S) + notReached N x (spread i S)) + B * ∑ i ∈ range N, (24 * notReached N K (exch i S) + notReached N K (spread i S)) - ∑ x ∈ range N, 25 * F S
      rw [sum_comm, mul_sum, mul_sum, ← sum_add_distrib, ← sum_sub_distrib]
      --> ⊢ step N F S ≤ ∑ x ∈ range N, (c * ∑ x_1 ∈ range K, (24 * notReached N x_1 (exch x S) + notReached N x_1 (spread x S)) + B * (24 * notReached N K (exch x S) + notReached N K (spread x S)) - 25 * F S)
      refine sum_le_sum fun i hi => ?_
      --> i : ℕ;  hi : i ∈ range N
      --> ⊢ pair F S i ≤ c * ∑ x ∈ range K, (24 * notReached N x (exch i S) + notReached N x (spread i S)) + B * (24 * notReached N K (exch i S) + notReached N K (spread i S)) - 25 * F S
      rw [sum_add_distrib, ← mul_sum, pair]
      --> ⊢ 24 * F (exch i S) + F (spread i S) - 25 * F S ≤ c * (24 * ∑ i_1 ∈ range K, notReached N i_1 (exch i S) + ∑ x ∈ range K, notReached N x (spread i S)) + … - 25 * F S
      linarith [ih (exch_nonempty (i := i) hS) (tip_exch.trans (by split_ifs <;> omega)),
        ih (spread_nonempty (i := i) hS) (tip_spread.trans (by split_ifs <;> omega))]
    --> this : step N F S ≤ c * (25 * ↑N * ∑ k ∈ range K, notReached N (k + 1) S) + B * (25 * ↑N * notReached N (K + 1) S) - ∑ x ∈ range N, 25 * F S
    rw [sum_const, card_range, nsmul_eq_mul] at this
    --> this : step N F S ≤ … - ↑N * (25 * F S)
    rw [sum_range_succ', show notReached N 0 S = 1 from if_neg h]
    --> ⊢ F S ≤ c * (∑ k ∈ range K, notReached N (k + 1) S + 1) + B * notReached N (K + 1) S
    refine le_of_mul_le_mul_left ?_ pos
    --> ⊢ ↑N * F S ≤ ↑N * (c * (∑ k ∈ range K, notReached N (k + 1) S + 1) + B * notReached N (K + 1) S)
    linarith [hF S hS lt]

/-- A smoothed version of the position of the leftmost particle. -/
def soft (S : Finset ℕ) : ℝ := ∑ x ∈ S, (99 / 100) ^ x

theorem soft_pos (h : S.Nonempty) : 0 < soft S := sum_pos (fun _ _ => by positivity) h

theorem soft_mono {T : Finset ℕ} (h : S ⊆ T) : soft S ≤ soft T :=
  sum_le_sum_of_subset_of_nonneg h fun _ _ _ => by positivity

theorem soft_range (n : ℕ) : soft (range n) = 100 - 100 * (99 / 100) ^ n := by
  rw [soft, geom_sum_eq (by norm_num)]
  --> ⊢ ((99 / 100) ^ n - 1) / (99 / 100 - 1) = 100 - 100 * (99 / 100) ^ n
  ring

theorem soft_le (S : Finset ℕ) : soft S ≤ 100 :=
  (soft_mono S.subset_range_sup_succ).trans (by rw [soft_range]; /-> ⊢ 100 - 100 * (99 / 100) ^ (S.sup id).succ ≤ 100 -/ exact sub_le_self _ (by positivity))

theorem soft_add_le {T : Finset ℕ} (h : Disjoint S T) : soft S + soft T ≤ 100 :=
  (sum_union h).ge.trans (soft_le _)

def lack (S : Finset ℕ) : ℝ := 1 / soft S - 1 / 100

theorem lack_nonneg (h : S.Nonempty) : 0 ≤ lack S :=
  sub_nonneg.2 (one_div_le_one_div_of_le (soft_pos h) (soft_le S))

theorem pair_lack_wall (h : ¬(i ∈ S ↔ i + 1 ∈ S)) :
    pair lack S i ≤ -((99 / 100) ^ i / (5 * soft S ^ 2)) := by
  have t0 : (0 : ℝ) < (99 / 100) ^ i := by positivity
  obtain ⟨x, y, hx, hy, e⟩ : ∃ x y, x ∈ S ∧ y ∉ S ∧ (x = i ∧ y = i + 1 ∨ x = i + 1 ∧ y = i) := by
    by_cases hi : i ∈ S
    --> hi : i ∈ S
    exacts [⟨i, i + 1, by grind⟩, ⟨i + 1, i, by grind⟩]
  have bd (z) (hz : z = i ∨ z = i + 1) :
      (99 / 100 : ℝ) ^ i * (99 / 100) ≤ (99 / 100) ^ z ∧ (99 / 100 : ℝ) ^ z ≤ (99 / 100) ^ i := by
    rcases hz with rfl | rfl <;> norm_num [pow_succ]
  obtain ⟨x1, x2⟩ := bd x (by omega)
  --> x1 : (99 / 100) ^ i * (99 / 100) ≤ (99 / 100) ^ x;  x2 : (99 / 100) ^ x ≤ (99 / 100) ^ i
  obtain ⟨y1, -⟩ := bd y (by omega)
  --> y1 : (99 / 100) ^ i * (99 / 100) ≤ (99 / 100) ^ y
  have h0 : (99 / 100) ^ i * (99 / 100) ≤ soft S :=
    x1.trans (by simpa [soft] using soft_mono (singleton_subset_iff.2 hx))
  have h1 : soft S - (99 / 100) ^ i / 100 ≤ soft (exch i S) := by
    rw [show exch i S = insert y (S.erase x) by ext; rw [mem_exch]; clear * - e hx hy; /-> ⊢ (if a✝ = i then i + 1 ∈ S else if a✝ = i + 1 then i ∈ S else a✝ ∈ S) ↔ a✝ ∈ insert y (S.erase x) -/ grind,
      soft, soft, sum_insert (by simp [hy]), sum_erase_eq_sub hx]
    --> ⊢ ∑ x ∈ S, (99 / 100) ^ x - (99 / 100) ^ i / 100 ≤ (99 / 100) ^ y + (∑ x ∈ S, (99 / 100) ^ x - (99 / 100) ^ x)
    linarith
  have h2 : soft S + (99 / 100) ^ i * (99 / 100) ≤ soft (spread i S) := by
    rw [show spread i S = insert y S by ext; rw [mem_spread]; clear * - e hx hy; /-> ⊢ (if a✝ = i ∨ a✝ = i + 1 then i ∈ S ∨ i + 1 ∈ S else a✝ ∈ S) ↔ a✝ ∈ insert y S -/ grind,
      soft, soft, sum_insert hy]
    --> ⊢ ∑ x ∈ S, (99 / 100) ^ x + (99 / 100) ^ i * (99 / 100) ≤ (99 / 100) ^ y + ∑ x ∈ S, (99 / 100) ^ x
    linarith
  simp only [pair, lack]
  --> ⊢ 24 * (1 / soft (exch i S) - 1 / 100) + (1 / soft (spread i S) - 1 / 100) - 25 * (1 / soft S - 1 / 100) ≤ …
  generalize (99 / 100 : ℝ) ^ i = t at *
  --> t : ℝ;  t0 : 0 < t
  --> bd : ∀ (z : ℕ), z = i ∨ z = i + 1 → t * (99 / 100) ≤ (99 / 100) ^ z ∧ (99 / 100) ^ z ≤ t
  --> x1 : t * (99 / 100) ≤ (99 / 100) ^ x;  x2 : (99 / 100) ^ x ≤ t;  y1 : t * (99 / 100) ≤ (99 / 100) ^ y
  --> h0 : t * (99 / 100) ≤ soft S;  h1 : soft S - t / 100 ≤ soft (exch i S)
  --> h2 : soft S + t * (99 / 100) ≤ soft (spread i S)  ⊢ … ≤ -(t / (5 * soft S ^ 2))
  generalize soft S = Z at *
  --> Z : ℝ;  h0 : t * (99 / 100) ≤ Z;  h1 : Z - t / 100 ≤ soft (exch i S)
  --> h2 : Z + t * (99 / 100) ≤ soft (spread i S)  ⊢ … - 25 * (1 / Z - 1 / 100) ≤ -(t / (5 * Z ^ 2))
  have Z0 : 0 < Z := by linarith
  have a : 1 / soft (exch i S) ≤ (Z + t / 96) / Z ^ 2 := by
    refine (one_div_le_one_div_of_le (by linarith) h1).trans ?_
    --> ⊢ 1 / (Z - t / 100) ≤ (Z + t / 96) / Z ^ 2
    rw [div_le_div_iff₀ (by linarith) (by positivity)]
    --> ⊢ 1 * Z ^ 2 ≤ (Z + t / 96) * (Z - t / 100)
    nlinarith [mul_le_mul_of_nonneg_left h0 t0.le, mul_pos t0 t0]
  have b : 1 / soft (spread i S) ≤ (Z - t * (9 / 20)) / Z ^ 2 := by
    refine (one_div_le_one_div_of_le (by linarith) h2).trans ?_
    --> ⊢ 1 / (Z + t * (99 / 100)) ≤ (Z - t * (9 / 20)) / Z ^ 2
    rw [div_le_div_iff₀ (by linarith) (by positivity)]
    --> ⊢ 1 * Z ^ 2 ≤ (Z - t * (9 / 20)) * (Z + t * (99 / 100))
    nlinarith [mul_le_mul_of_nonneg_left h0 t0.le, mul_pos t0 t0]
  have c : 1 / Z = Z / Z ^ 2 := by field_simp
  linear_combination 24 * a + b - 25 * c

theorem pair_lack_nonpos : pair lack S i ≤ 0 := by
  by_cases h : i ∈ S ↔ i + 1 ∈ S
  --> h : i ∈ S ↔ i + 1 ∈ S
  · exact (pair_eq_zero _ h).le
  --> h : ¬(i ∈ S ↔ i + 1 ∈ S)
  · exact (pair_lack_wall h).trans (neg_nonpos.2 (by positivity))

theorem step_lack (hS : S.Nonempty) (hN : tip S < N) : step N lack S ≤ -(lack S / 500) := by
  have Z0 := soft_pos hS
  --> Z0 : 0 < soft S
  obtain ⟨i, hi, wall, same⟩ : ∃ i < N, ¬(i ∈ S ↔ i + 1 ∈ S) ∧ ∀ j ≤ i, j ∈ S ↔ 0 ∈ S := by
    by_contra H
    --> H : ¬∃ i < N, ¬(i ∈ S ↔ i + 1 ∈ S) ∧ ∀ j ≤ i, j ∈ S ↔ 0 ∈ S  ⊢ False
    have (i) (hi : i ≤ N) : ∀ j ≤ i, j ∈ S ↔ 0 ∈ S := by
      induction i with
      --> hi : 0 ≤ N  ⊢ ∀ j ≤ 0, j ∈ S ↔ 0 ∈ S
      | zero => simp
      | succ i ih =>
        --> ih : i ≤ N → ∀ j ≤ i, j ∈ S ↔ 0 ∈ S;  hi : i + 1 ≤ N  ⊢ ∀ j ≤ i + 1, j ∈ S ↔ 0 ∈ S
        have ih := ih (by omega)
        --> ih : ∀ j ≤ i, j ∈ S ↔ 0 ∈ S
        have : i ∈ S ↔ i + 1 ∈ S := by_contra fun h => H ⟨i, hi, h, ih⟩
        intro j hj
        --> j : ℕ;  hj : j ≤ i + 1
        rcases hj.eq_or_lt with rfl | hj
        --> hj : i + 1 ≤ i + 1  ⊢ i + 1 ∈ S ↔ 0 ∈ S
        exacts [this.symm.trans (ih i le_rfl), ih j (by omega)]
    exact hN.not_ge (le_tip ((this N le_rfl N le_rfl).2 ((this N le_rfl _ hN.le).1 (tip_mem hS))))
  have t0 : (0 : ℝ) < (99 / 100) ^ i := by positivity
  have key : (100 - soft S) * soft S ≤ 10000 * (99 / 100) ^ i := by
    by_cases h : 0 ∈ S
    --> h : 0 ∈ S
    · have := soft_mono (S := range (i + 1)) fun j hj => (same j (mem_range_succ_iff.1 hj)).2 h
      --> this : soft (range (i + 1)) ≤ soft S
      rw [soft_range, pow_succ] at this
      --> this : 100 - 100 * ((99 / 100) ^ i * (99 / 100)) ≤ soft S
      linarith [sq_nonneg (100 - soft S)]
    --> h : 0 ∉ S
    · have := soft_add_le (S := range (i + 1)) (disjoint_left.2 fun j hj hj' =>
        h ((same j (mem_range_succ_iff.1 hj)).1 hj'))
      --> this : soft (range (i + 1)) + soft S ≤ 100
      rw [soft_range, pow_succ] at this
      --> this : 100 - 100 * ((99 / 100) ^ i * (99 / 100)) + soft S ≤ 100
      linarith [sq_nonneg (soft S)]
  rw [step, ← add_sum_erase _ _ (mem_range.2 hi)]
  --> ⊢ pair lack S i + ∑ x ∈ (range N).erase i, pair lack S x ≤ -(lack S / 500)
  refine add_le_of_le_of_nonpos ((pair_lack_wall wall).trans (neg_le_neg ?_))
    (sum_nonpos fun _ _ => pair_lack_nonpos)
  --> ⊢ lack S / 500 ≤ (99 / 100) ^ i / (5 * soft S ^ 2)
  unfold lack
  --> ⊢ (1 / soft S - 1 / 100) / 500 ≤ (99 / 100) ^ i / (5 * soft S ^ 2)
  generalize (99 / 100 : ℝ) ^ i = t at *
  --> t : ℝ;  t0 : 0 < t;  key : (100 - soft S) * soft S ≤ 10000 * t
  --> ⊢ (1 / soft S - 1 / 100) / 500 ≤ t / (5 * soft S ^ 2)
  field_simp
  --> ⊢ soft S * (100 - soft S) * 5 ≤ 100 * 500 * t
  linarith

/-- The size of the effect of the left boundary. -/
def defect (S : Finset ℕ) : ℝ := if 0 ∈ S then 0 else tip S + 3

theorem exists_barrier : ∃ J : Finset ℕ → ℝ, ∀ S, S.Nonempty →
    0 ≤ J S ∧ ∀ N, tip S < N → step N J S ≤ -defect S := by
  refine ⟨fun S => 4950000 * (lack S * (tip S + 12503)), fun S hS => ?_⟩
  --> S : Finset ℕ;  hS : S.Nonempty
  --> ⊢ 0 ≤ (fun S => 4950000 * (lack S * (↑(tip S) + 12503))) S ∧ ∀ (N : ℕ), tip S < N → step N (fun S => 4950000 * (lack S * (↑(tip S) + 12503))) S ≤ -defect S
  have h0 := lack_nonneg hS
  --> h0 : 0 ≤ lack S
  refine ⟨by positivity, fun N hN => ?_⟩
  --> N : ℕ;  hN : tip S < N
  have (i : ℕ) : pair (fun S => 4950000 * (lack S * (tip S + 12503))) S i
      ≤ 4950000 * ((tip S + 12503) * pair lack S i + 25 * lack S * (if i = tip S then 1 else 0 : ℕ)) := by
    have h1 := (Nat.cast_le (α := ℝ)).2 (@tip_exch S i)
    --> h1 : ↑(tip (exch i S)) ≤ ↑(tip S + if i = tip S then 1 else 0)
    have h2 := (Nat.cast_le (α := ℝ)).2 (@tip_spread S i)
    --> h2 : ↑(tip (spread i S)) ≤ ↑(tip S + if i = tip S then 1 else 0)
    generalize (if i = tip S then 1 else 0 : ℕ) = d at *
    --> d : ℕ;  h1 : ↑(tip (exch i S)) ≤ ↑(tip S + d);  h2 : ↑(tip (spread i S)) ≤ ↑(tip S + d)
    --> ⊢ … ≤ 4950000 * ((↑(tip S) + 12503) * pair lack S i + 25 * lack S * ↑d)
    have h3 := mul_le_mul_of_nonneg_left (@pair_lack_nonpos S i) d.cast_nonneg
    --> h3 : ↑d * pair lack S i ≤ ↑d * 0
    push_cast [pair] at *
    --> h3 : ↑d * (24 * lack (exch i S) + lack (spread i S) - 25 * lack S) ≤ ↑d * 0
    --> h1 : ↑(tip (exch i S)) ≤ ↑(tip S) + ↑d;  h2 : ↑(tip (spread i S)) ≤ ↑(tip S) + ↑d
    --> ⊢ 24 * (4950000 * (lack (exch i S) * (↑(tip (exch i S)) + 12503))) + 4950000 * (lack (spread i S) * (↑(tip (spread i S)) + 12503)) - 25 * (4950000 * (lack S * (↑(tip S) + 12503))) ≤ 4950000 * ((↑(tip S) + 12503) * (24 * lack (exch i S) + lack (spread i S) - 25 * lack S) + 25 * lack S * ↑d)
    linarith [mul_le_mul_of_nonneg_left h1 (lack_nonneg (exch_nonempty (i := i) hS)),
      mul_le_mul_of_nonneg_left h2 (lack_nonneg (spread_nonempty (i := i) hS))]
  refine (sum_le_sum fun i _ => this i).trans ?_
  --> ⊢ ∑ i ∈ range N, 4950000 * ((↑(tip S) + 12503) * pair lack S i + 25 * lack S * ↑(if i = tip S then 1 else 0)) ≤ -defect S
  rw [← mul_sum, sum_add_distrib, ← mul_sum, ← mul_sum, ← Nat.cast_sum, sum_ite_eq',
    if_pos (mem_range.2 hN), ← step, Nat.cast_one]
  --> ⊢ 4950000 * ((↑(tip S) + 12503) * step N lack S + 25 * lack S * 1) ≤ -defect S
  have t0 : (0 : ℝ) ≤ tip S := by positivity
  have h1 := mul_le_mul_of_nonneg_left (step_lack hS hN) (by positivity : (0 : ℝ) ≤ tip S + 12503)
  --> h1 : (↑(tip S) + 12503) * step N lack S ≤ (↑(tip S) + 12503) * -(lack S / 500)
  unfold defect
  --> ⊢ 4950000 * ((↑(tip S) + 12503) * step N lack S + 25 * lack S * 1) ≤ -if 0 ∈ S then 0 else ↑(tip S) + 3
  split_ifs with h
  --> h : 0 ∈ S  ⊢ 4950000 * ((↑(tip S) + 12503) * step N lack S + 25 * lack S * 1) ≤ -0
  · linarith [mul_nonneg h0 t0]
  --> h : 0 ∉ S  ⊢ 4950000 * ((↑(tip S) + 12503) * step N lack S + 25 * lack S * 1) ≤ -(↑(tip S) + 3)
  · have h2 := soft_add_le (disjoint_singleton_right.2 h)
    --> h2 : soft S + soft {0} ≤ 100
    rw [show soft {0} = 1 by simp [soft]] at h2
    --> h2 : soft S + 1 ≤ 100
    have h3 : 1 / 9900 ≤ lack S := by
      unfold lack
      --> ⊢ 1 / 9900 ≤ 1 / soft S - 1 / 100
      linarith [one_div_le_one_div_of_le (soft_pos hS) (show soft S ≤ 99 by linarith)]
    linarith [mul_le_mul_of_nonneg_left h3 t0]

end
end Front

end

section -- F.Link



/-! A solution of the Poisson equation for the process seen from its tip gives the speed. -/

namespace Front
open Finset Problem Filter Topology
noncomputable section

variable {S T : Finset ℕ} {n : ℕ} {φ : ℕ → ℝ}

/-- The sites below `n`, read downwards, with particles on the negative sites. -/
def enc (S : Finset ℕ) : ℕ → ℕ
  | 0 => 0
  | n + 1 => cons (n ∉ S) (enc S n)

theorem enc_congr (h : ∀ x < n, x ∈ S ↔ x ∈ T) : enc S n = enc T n := by
  induction n with
  --> h : ∀ x < 0, x ∈ S ↔ x ∈ T  ⊢ enc S 0 = enc T 0
  | zero => rfl
  --> ih : (∀ x < n, x ∈ S ↔ x ∈ T) → enc S n = enc T n;  h : ∀ x < n + 1, x ∈ S ↔ x ∈ T
  --> ⊢ enc S (n + 1) = enc T (n + 1)
  | succ n ih => simp [enc, ih fun x hx => h x (by omega), h n (by omega)]

theorem step_enc {B : ℝ} (h : ∀ η, holes η ≤ n + 1 → |φ η| ≤ B) :
    |bulk φ (enc S (n + 1)) - step n (fun S => φ (enc S (n + 1))) S|
      ≤ if 0 ∈ S then 0 else 50 * B := by
  induction n generalizing φ with
  | zero =>
    --> h : ∀ (η : ℕ), holes η ≤ 0 + 1 → |φ η| ≤ B
    --> ⊢ |bulk φ (enc S (0 + 1)) - step 0 (fun S => φ (enc S (0 + 1))) S| ≤ if 0 ∈ S then 0 else 50 * B
    by_cases h0 : 0 ∈ S <;> simp [enc, step, h0, bulk_cons]
    --> h0 : 0 ∉ S  ⊢ |bond φ true false 0| ≤ 50 * B
    exact abs_bond_le (by simpa using h)
  | succ n ih =>
    --> ih : ∀ {φ : ℕ → ℝ}, (∀ (η : ℕ), holes η ≤ n + 1 → |φ η| ≤ B) → |bulk φ (enc S (n + 1)) - step n (fun S => φ (enc S (n + 1))) S| ≤ if 0 ∈ S then 0 else 50 * B
    --> h : ∀ (η : ℕ), holes η ≤ n + 1 + 1 → |φ η| ≤ B
    --> ⊢ |bulk φ (enc S (n + 1 + 1)) - step (n + 1) (fun S => φ (enc S (n + 1 + 1))) S| ≤ if 0 ∈ S then 0 else 50 * B
    refine le_of_eq_of_le ?_ (ih (φ := fun η => φ (cons (n + 1 ∉ S) η)) fun η hη =>
      h _ (by rw [holes_cons]; /-> η : ℕ;  hη : holes η ≤ n + 1  ⊢ holes η + (decide (n + 1 ∉ S)).toNat ≤ n + 1 + 1 -/ exact add_le_add hη (Bool.toNat_le _)))
    --> ⊢ … = |bulk (fun η => φ (cons (decide (n + 1 ∉ S)) η)) (enc S (n + 1)) - step n (fun S_1 => φ (cons (decide (n + 1 ∉ S)) (enc S_1 (n + 1)))) S|
    have h1 : step n (fun S => φ (enc S (n + 1 + 1))) S
        = step n (fun T => φ (cons (n + 1 ∉ S) (enc T (n + 1)))) S := by
      refine sum_congr rfl fun i hi => ?_
      --> i : ℕ;  hi : i ∈ range n
      --> ⊢ pair (fun S => φ (enc S (n + 1 + 1))) S i = pair (fun T => φ (cons (decide (n + 1 ∉ S)) (enc T (n + 1)))) S i
      have hi := mem_range.1 hi
      --> hi : i < n
      simp [pair, enc.eq_2 _ (n + 1), mem_exch, mem_spread, hi.ne', show n + 1 ≠ i by omega]
    have h2 : pair (fun S => φ (enc S (n + 1 + 1))) S n
        = bond φ (n + 1 ∉ S) (hd (enc S (n + 1))) (tl (enc S (n + 1))) := by
      have e1 : enc (exch n S) n = enc S n := enc_congr fun x hx => by
        --> x : ℕ;  hx : x < n  ⊢ x ∈ exch n S ↔ x ∈ S
        rw [mem_exch, if_neg (by omega), if_neg (by omega)]
      have e2 : enc (spread n S) n = enc S n := enc_congr fun x hx => by
        --> x : ℕ;  hx : x < n  ⊢ x ∈ spread n S ↔ x ∈ S
        rw [mem_spread, if_neg (by omega)]
      simp [pair, enc, bond, e1, e2, mem_exch, mem_spread, Bool.and_comm]
    rw [step, sum_range_succ, ← step, h1, h2, enc.eq_2 _ (n + 1), bulk_cons]
    --> ⊢ |bond φ (decide (n + 1 ∉ S)) (hd (enc S (n + 1))) (tl (enc S (n + 1))) + bulk (fun ζ => φ (cons (decide (n + 1 ∉ S)) ζ)) (enc S (n + 1)) - (step n (fun T => φ (cons (decide (n + 1 ∉ S)) (enc T (n + 1)))) S + bond φ (decide (n + 1 ∉ S)) (hd (enc S (n + 1))) (tl (enc S (n + 1))))| = …
    congr 1
    --> ⊢ bond φ (decide (n + 1 ∉ S)) (hd (enc S (n + 1))) (tl (enc S (n + 1))) + bulk (fun ζ => φ (cons (decide (n + 1 ∉ S)) ζ)) (enc S (n + 1)) - (step n (fun T => φ (cons (decide (n + 1 ∉ S)) (enc T (n + 1)))) S + bond φ (decide (n + 1 ∉ S)) (hd (enc S (n + 1))) (tl (enc S (n + 1)))) = bulk (fun η => φ (cons (decide (n + 1 ∉ S)) η)) (enc S (n + 1)) - step n (fun S_1 => φ (cons (decide (n + 1 ∉ S)) (enc S_1 (n + 1)))) S
    ring

/-- `φ` behind the first particle, less the number of holes before it. -/
def extend (φ : ℕ → ℝ) (η : ℕ) : ℝ := fold (φ 0) (fun a η r => if a then r - 1 else φ η) η

@[simp] theorem extend_cons (a : Bool) (η : ℕ) :
    extend φ (cons a η) = if a then extend φ η - 1 else φ η := fold_cons rfl _ _

theorem bulk_extend (η : ℕ) : bulk (extend φ) (cons true (cons false η)) = speed η + gen φ η := by
  obtain ⟨a, η, rfl⟩ := exists_cons η
  --> a : Bool  ⊢ bulk (extend φ) (cons true (cons false (cons a η))) = speed (cons a η) + gen φ (cons a η)
  rw [bulk_cons, bulk_cons]
  --> ⊢ bond (extend φ) true (hd (cons false (cons a η))) (tl (cons false (cons a η))) + (bond (fun ζ => extend φ (cons true ζ)) false (hd (cons a η)) (tl (cons a η)) + bulk (fun ζ => extend φ (cons true (cons false ζ))) (cons a η)) = speed (cons a η) + gen φ (cons a η)
  cases a <;> simp [bulk_sub_const, bond, speed, gen, edge] <;> ring

theorem Lin.extend (h : Lin φ) : Lin (extend φ) := by
  obtain ⟨C, h0, h⟩ := h
  --> C : ℝ;  h0 : 0 ≤ C;  h : ∀ (η : ℕ), |φ η| ≤ C * (1 + ↑(holes η))
  have h' (η) : |φ η| ≤ (C + 1) * (1 + holes η) := (h η).trans (by gcongr; /-> η : ℕ  ⊢ C ≤ C + 1 -/ simp)
  refine ⟨C + 1, by positivity, fun η => ?_⟩
  --> η : ℕ  ⊢ |Front.extend φ η| ≤ (C + 1) * (1 + ↑(holes η))
  induction η using cons_ind with
  --> ⊢ |Front.extend φ 0| ≤ (C + 1) * (1 + ↑(holes 0))
  | zero => simpa [Front.extend] using h' 0
  | cons a η ih =>
    --> a : Bool;  ih : |Front.extend φ η| ≤ (C + 1) * (1 + ↑(holes η))
    --> ⊢ |Front.extend φ (cons a η)| ≤ (C + 1) * (1 + ↑(holes (cons a η)))
    cases a
    --> ⊢ |Front.extend φ (cons false η)| ≤ (C + 1) * (1 + ↑(holes (cons false η)))
    · simpa using h' η
    --> ⊢ |Front.extend φ (cons true η)| ≤ (C + 1) * (1 + ↑(holes (cons true η)))
    · have := abs_sub (Front.extend φ η) 1
      --> this : |Front.extend φ η - 1| ≤ |Front.extend φ η| + |1|
      simp at this ⊢
      --> this : |Front.extend φ η - 1| ≤ |Front.extend φ η| + 1
      --> ⊢ |Front.extend φ η - 1| ≤ (C + 1) * (1 + (↑(holes η) + 1))
      linarith

def lift (φ : ℕ → ℝ) (S : Finset ℕ) : ℝ := tip S + φ (enc S (tip S))

theorem lift_eq (hS : S.Nonempty) (h : tip S ≤ n) : lift φ S = n + extend φ (enc S (n + 1)) := by
  induction n, h using Nat.le_induction with
  --> ⊢ lift φ S = ↑(tip S) + extend φ (enc S (tip S + 1))
  | base => simp [lift, enc, tip_mem hS]
  | succ n h ih =>
    --> ih : lift φ S = ↑n + extend φ (enc S (n + 1))  ⊢ lift φ S = ↑(n + 1) + extend φ (enc S (n + 1 + 1))
    have : n + 1 ∉ S := fun h' => by have := le_tip h'; /-> h' : n + 1 ∈ S;  this : n + 1 ≤ tip S  ⊢ False -/ omega
    simp [enc.eq_2 _ (n + 1), ih, this]

theorem step_lift (h : Lin φ) : ∃ C : ℝ, 0 ≤ C ∧ ∀ N S, S.Nonempty → tip S < N →
    ∃ η, |speed η + gen φ η - step N (lift φ) S| ≤ C * defect S := by
  obtain ⟨C, h0, h⟩ := h.extend
  --> C : ℝ;  h0 : 0 ≤ C;  h : ∀ (η : ℕ), |extend φ η| ≤ C * (1 + ↑(holes η))
  refine ⟨50 * C, by positivity, fun N S hS hN => ⟨enc S (tip S), ?_⟩⟩
  --> N : ℕ;  S : Finset ℕ;  hS : S.Nonempty;  hN : tip S < N
  --> ⊢ |speed (enc S (tip S)) + gen φ (enc S (tip S)) - step N (lift φ) S| ≤ 50 * C * defect S
  have out (x) (hx : tip S < x) : x ∉ S := fun h => hx.not_ge (le_tip h)
  have e1 : step N (lift φ) S = step (tip S + 1) (fun T => extend φ (enc T (tip S + 1 + 1))) S := by
    refine (sum_subset (range_mono hN) fun i _ hi => ?_).symm.trans (sum_congr rfl fun i _ => ?_)
    --> i : ℕ;  x✝ : i ∈ range N;  hi : i ∉ range (tip S).succ  ⊢ pair (lift φ) S i = 0
    · rw [mem_range] at hi
      --> hi : ¬i < (tip S).succ
      exact pair_eq_zero _ (iff_of_false (out _ (by omega)) (out _ (by omega)))
    --> i : ℕ;  x✝ : i ∈ range (tip S + 1)
    --> ⊢ pair (lift φ) S i = pair (fun T => extend φ (enc T (tip S + 1 + 1))) S i
    · rw [pair, pair, lift_eq hS (Nat.le_add_right _ 1),
        lift_eq (n := tip S + 1) (exch_nonempty hS) (tip_exch.trans (by split_ifs <;> omega)),
        lift_eq (n := tip S + 1) (spread_nonempty hS) (tip_spread.trans (by split_ifs <;> omega))]
      --> ⊢ 24 * (↑(tip S + 1) + extend φ (enc (exch i S) (tip S + 1 + 1))) + (↑(tip S + 1) + extend φ (enc (spread i S) (tip S + 1 + 1))) - 25 * (↑(tip S + 1) + extend φ (enc S (tip S + 1 + 1))) = 24 * extend φ (enc (exch i S) (tip S + 1 + 1)) + extend φ (enc (spread i S) (tip S + 1 + 1)) - 25 * extend φ (enc S (tip S + 1 + 1))
      ring
  have e2 : cons true (cons false (enc S (tip S))) = enc S (tip S + 1 + 1) := by
    simp [enc, tip_mem hS, out _ (Nat.lt_succ_self _)]
  rw [e1, ← bulk_extend, e2]
  --> ⊢ |bulk (extend φ) (enc S (tip S + 1 + 1)) - step (tip S + 1) (fun T => extend φ (enc T (tip S + 1 + 1))) S| ≤ 50 * C * defect S
  refine (step_enc (B := C * (tip S + 3)) fun η hη => (h η).trans ?_).trans_eq ?_
  --> η : ℕ;  hη : holes η ≤ tip S + 1 + 1  ⊢ C * (1 + ↑(holes η)) ≤ C * (↑(tip S) + 3)
  · exact mul_le_mul_of_nonneg_left (by norm_cast; omega) h0
  --> ⊢ (if 0 ∈ S then 0 else 50 * (C * (↑(tip S) + 3))) = 50 * C * defect S
  · unfold defect
    --> ⊢ (if 0 ∈ S then 0 else 50 * (C * (↑(tip S) + 3))) = 50 * C * if 0 ∈ S then 0 else ↑(tip S) + 3
    split_ifs <;> ring

theorem time_le {c : ℝ} (hl : Lin φ) (h0 : ∀ η, φ η ≤ 0) (hc : 0 < c)
    (h : ∀ η, c ≤ speed η + gen φ η) :
    ∃ C : ℝ, ∀ N, 0 < N → Summable (notReached N · {0}) ∧ c * meanTime N ≤ N + C := by
  obtain ⟨C, C0, hC⟩ := step_lift hl
  --> C : ℝ;  C0 : 0 ≤ C
  --> hC : ∀ (N : ℕ) (S : Finset ℕ), S.Nonempty → tip S < N → ∃ η, |speed η + gen φ η - step N (lift φ) S| ≤ C * defect S
  obtain ⟨J, hJ⟩ := exists_barrier
  --> J : Finset ℕ → ℝ
  --> hJ : ∀ (S : Finset ℕ), S.Nonempty → 0 ≤ J S ∧ ∀ (N : ℕ), tip S < N → step N J S ≤ -defect S
  refine ⟨C * J {0} - lift φ {0}, fun N hN => ?_⟩
  --> N : ℕ;  hN : 0 < N
  --> ⊢ (Summable fun x => notReached N x {0}) ∧ c * meanTime N ≤ ↑N + (C * J {0} - lift φ {0})
  have N0 : (0 : ℝ) < N := by positivity
  have neg (S) (hS : S.Nonempty) (hN : tip S ≤ N) : 1 * lift φ S + -C * J S + -N ≤ 0 := by
    unfold lift
    --> ⊢ 1 * (↑(tip S) + φ (enc S (tip S))) + -C * J S + -↑N ≤ 0
    linarith [h0 (enc S (tip S)), mul_nonneg C0 (hJ S hS).1, (Nat.cast_le (α := ℝ)).2 hN]
  have bd (K) : ∑ k ∈ range K, notReached N k {0} ≤ (N + (C * J {0} - lift φ {0})) / (c / (25 * N)) := by
    have := comparison (c := -c / (25 * N)) (fun S hS e => neg S hS e.le) neg (fun S hS hN => ?_) K
      (singleton_nonempty 0) (by simp [tip])
    --> this : 1 * lift φ {0} + -C * J {0} + -↑N ≤ -c / (25 * ↑N) * ∑ k ∈ range K, notReached N k {0} + 0 * notReached N K {0}
    · rw [le_div_iff₀ (by positivity)]
      --> ⊢ (∑ k ∈ range K, notReached N k {0}) * (c / (25 * ↑N)) ≤ ↑N + (C * J {0} - lift φ {0})
      linear_combination this
    --> S : Finset ℕ;  hS : S.Nonempty;  hN : tip S < N
    --> ⊢ -(25 * ↑N * (-c / (25 * ↑N))) ≤ step N (fun S => 1 * lift φ S + -C * J S + -↑N) S
    · obtain ⟨η, hη⟩ := hC N S hS hN
      --> η : ℕ;  hη : |speed η + gen φ η - step N (lift φ) S| ≤ C * defect S
      rw [step_lin, mul_div_cancel₀ _ (by positivity)]
      --> ⊢ - -c ≤ 1 * step N (lift φ) S + -C * step N J S
      linarith [(abs_le.1 hη).2, h η, mul_le_mul_of_nonneg_left ((hJ S hS).2 N hN) C0]
  refine ⟨summable_of_sum_range_le (notReached_nonneg N · _) bd, ?_⟩
  --> ⊢ c * meanTime N ≤ ↑N + (C * J {0} - lift φ {0})
  have := Real.tsum_le_of_sum_range_le (notReached_nonneg N · _) bd
  --> this : ∑' (n : ℕ), notReached N n {0} ≤ (↑N + (C * J {0} - lift φ {0})) / (c / (25 * ↑N))
  rw [le_div_iff₀ (by positivity)] at this
  --> this : (∑' (n : ℕ), notReached N n {0}) * (c / (25 * ↑N)) ≤ ↑N + (C * J {0} - lift φ {0})
  unfold meanTime
  --> ⊢ c * ((∑' (k : ℕ), notReached N k {0}) / (25 * ↑N)) ≤ ↑N + (C * J {0} - lift φ {0})
  linear_combination this

theorem le_time {c : ℝ} (hl : Lin φ) (h0 : ∀ η, 0 ≤ φ η) (h : ∀ η, speed η + gen φ η ≤ c) :
    ∃ C : ℝ, ∀ N, 0 < N → Summable (notReached N · {0}) → N + C ≤ c * meanTime N := by
  obtain ⟨C, C0, hC⟩ := step_lift hl
  --> C : ℝ;  C0 : 0 ≤ C
  --> hC : ∀ (N : ℕ) (S : Finset ℕ), S.Nonempty → tip S < N → ∃ η, |speed η + gen φ η - step N (lift φ) S| ≤ C * defect S
  obtain ⟨J, hJ⟩ := exists_barrier
  --> J : Finset ℕ → ℝ
  --> hJ : ∀ (S : Finset ℕ), S.Nonempty → 0 ≤ J S ∧ ∀ (N : ℕ), tip S < N → step N J S ≤ -defect S
  refine ⟨-C * J {0} - lift φ {0}, fun N hN hs => ?_⟩
  --> N : ℕ;  hN : 0 < N;  hs : Summable fun x => notReached N x {0}
  --> ⊢ ↑N + (-C * J {0} - lift φ {0}) ≤ c * meanTime N
  have N0 : (0 : ℝ) < N := by positivity
  have le (S) (hS : S.Nonempty) : -1 * lift φ S + -C * J S + N ≤ N - tip S := by
    unfold lift
    --> ⊢ -1 * (↑(tip S) + φ (enc S (tip S))) + -C * J S + ↑N ≤ ↑N - ↑(tip S)
    linarith [h0 (enc S (tip S)), mul_nonneg C0 (hJ S hS).1]
  have := ge_of_tendsto'
    ((hs.hasSum.tendsto_sum_nat.const_mul (c / (25 * N))).add (hs.tendsto_atTop_zero.const_mul (N : ℝ)))
    fun K => comparison (N := N) (F := fun S => -1 * lift φ S + -C * J S + N)
      (fun S hS e => (le S hS).trans (by simp [e])) (fun S hS _ => (le S hS).trans (by simp))
      (fun S hS hN => ?_) K (singleton_nonempty 0) (by simp [tip])
  --> this : -1 * lift φ {0} + -C * J {0} + ↑N ≤ c / (25 * ↑N) * ∑' (b : ℕ), notReached N b {0} + ↑N * 0
  · unfold meanTime
    --> ⊢ ↑N + (-C * J {0} - lift φ {0}) ≤ c * ((∑' (k : ℕ), notReached N k {0}) / (25 * ↑N))
    linear_combination this
  --> K : ℕ;  S : Finset ℕ;  hS : S.Nonempty;  hN : tip S < N
  --> ⊢ -(25 * ↑N * (c / (25 * ↑N))) ≤ step N (fun S => -1 * lift φ S + -C * J S + ↑N) S
  · obtain ⟨η, hη⟩ := hC N S hS hN
    --> η : ℕ;  hη : |speed η + gen φ η - step N (lift φ) S| ≤ C * defect S
    rw [step_lin, mul_div_cancel₀ _ (by positivity)]
    --> ⊢ -c ≤ -1 * step N (lift φ) S + -C * step N J S
    linarith [(abs_le.1 hη).1, h η, mul_le_mul_of_nonneg_left ((hJ S hS).2 N hN) C0]

theorem tendsto_speed {γ : ℝ} (ht : Tame φ) (hγ : 0 < γ) (h : ∀ η, speed η + gen φ η = γ) :
    Tendsto (fun N : ℕ => N / meanTime N) atTop (𝓝 γ) := by
  have hl : Lin φ := by
    obtain ⟨W, hW, h⟩ := ht 1 one_pos
    --> W : ℕ → ℝ;  hW : Lin W;  h : ∀ (η : ℕ), |φ η| ≤ W η ∧ gen W η ≤ 1
    exact hW.mono 1 0 fun η => by simpa using (h η).1
  have lower {c} (c0 : 0 < c) (hc : c < γ) :
      ∃ C : ℝ, ∀ N, 0 < N → Summable (notReached N · {0}) ∧ c * meanTime N ≤ N + C := by
    obtain ⟨W, hW, hb⟩ := ht _ (sub_pos.2 hc)
    --> W : ℕ → ℝ;  hW : Lin W;  hb : ∀ (η : ℕ), |φ η| ≤ W η ∧ gen W η ≤ γ - c
    exact time_le (hl.lin hW 1 (-1)) (fun η => by linarith [(abs_le.1 (hb η).1).2]) c0
      fun η => by rw [gen_lin]; /-> η : ℕ  ⊢ c ≤ speed η + (1 * gen φ η + -1 * gen W η) -/ linarith [h η, (hb η).2]
  have upper {c} (hc : γ < c) : ∃ C : ℝ, ∀ N : ℕ, 0 < N → N + C ≤ c * meanTime N := by
    obtain ⟨W, hW, hb⟩ := ht _ (sub_pos.2 hc)
    --> W : ℕ → ℝ;  hW : Lin W;  hb : ∀ (η : ℕ), |φ η| ≤ W η ∧ gen W η ≤ c - γ
    obtain ⟨C, hC⟩ := le_time (c := c) (hl.lin hW 1 1) (fun η => by linarith [(abs_le.1 (hb η).1).1])
      fun η => by rw [gen_lin]; /-> η : ℕ  ⊢ speed η + (1 * gen φ η + 1 * gen W η) ≤ c -/ linarith [h η, (hb η).2]
    --> C : ℝ;  hC : ∀ (N : ℕ), 0 < N → (Summable fun x => notReached N x {0}) → ↑N + C ≤ c * meanTime N
    obtain ⟨_, hs⟩ := lower (half_pos hγ) (half_lt_self hγ)
    --> hs : ∀ (N : ℕ), 0 < N → (Summable fun x => notReached N x {0}) ∧ γ / 2 * meanTime N ≤ ↑N + w✝
    exact ⟨C, fun N hN => hC N hN (hs N hN).1⟩
  have top : Tendsto meanTime atTop atTop := by
    obtain ⟨C, hC⟩ := upper (lt_add_one γ)
    --> C : ℝ;  hC : ∀ (N : ℕ), 0 < N → ↑N + C ≤ (γ + 1) * meanTime N
    exact Tendsto.atTop_of_const_mul₀ (c := γ + 1) (by positivity) <| tendsto_atTop_mono' _
      ((eventually_gt_atTop 0).mono hC) (tendsto_atTop_add_const_right _ _ tendsto_natCast_atTop_atTop)
  refine tendsto_order.2 ⟨fun a ha => ?_, fun a ha => ?_⟩
  --> a : ℝ;  ha : a < γ  ⊢ ∀ᶠ (b : ℕ) in atTop, a < ↑b / meanTime b
  · obtain ⟨c, h1, h2⟩ := exists_between (max_lt hγ ha)
    --> c : ℝ;  h1 : max 0 a < c;  h2 : c < γ
    rw [max_lt_iff] at h1
    --> h1 : 0 < c ∧ a < c
    obtain ⟨C, hC⟩ := lower h1.1 h2
    --> C : ℝ;  hC : ∀ (N : ℕ), 0 < N → (Summable fun x => notReached N x {0}) ∧ c * meanTime N ≤ ↑N + C
    filter_upwards [eventually_gt_atTop 0, top.eventually_gt_atTop 0,
      (top.const_mul_atTop (sub_pos.2 h1.2)).eventually_gt_atTop C] with N hN pos big
    --> N : ℕ;  hN : 0 < N;  pos : 0 < meanTime N;  big : C < (c - a) * meanTime N  ⊢ a < ↑N / meanTime N
    rw [lt_div_iff₀ pos]
    --> ⊢ a * meanTime N < ↑N
    linarith [(hC N hN).2]
  --> a : ℝ;  ha : a > γ  ⊢ ∀ᶠ (b : ℕ) in atTop, ↑b / meanTime b < a
  · obtain ⟨c, h1, h2⟩ := exists_between ha
    --> c : ℝ;  h1 : γ < c;  h2 : c < a
    obtain ⟨C, hC⟩ := upper h1
    --> C : ℝ;  hC : ∀ (N : ℕ), 0 < N → ↑N + C ≤ c * meanTime N
    filter_upwards [eventually_gt_atTop 0, top.eventually_gt_atTop 0,
      (top.const_mul_atTop (sub_pos.2 h2)).eventually_gt_atTop (-C)] with N hN pos big
    --> N : ℕ;  hN : 0 < N;  pos : 0 < meanTime N;  big : -C < (a - c) * meanTime N  ⊢ ↑N / meanTime N < a
    rw [div_lt_iff₀ pos]
    --> ⊢ ↑N < a * meanTime N
    linarith [hC N hN]

theorem value_eq {γ : ℝ} (ht : Tame φ) (hγ : 0 < γ) (h : ∀ η, speed η + gen φ η = γ) : value = γ :=
  (tendsto_speed ht hγ h).limsup_eq

end
end Front

end

section -- F.First





/-! The mean of the corrector's drift under the measure, and the second-order bound on the speed. -/

namespace Front
open Finset Matrix
noncomputable section

variable {ι κ : Type} [Fintype ι] [Fintype κ] {o : ι} {p : κ} {A X : Bool → Matrix ι ι ℝ} {θ c ρ : ℝ}
  {l : ℕ → ι → ℝ} {C Y : Bool → Matrix κ κ ℝ} {ψ Ψ : ℕ → κ → ℝ} {D D' : Matrix κ κ ℝ}

def resZ (A : Bool → Matrix ι ι ℝ) (C : Bool → Matrix κ κ ℝ) (β : ι → ℝ) (z : κ → ℝ)
    (Z : Matrix ι κ ℝ) : Matrix ι κ ℝ := vecMulVec β z + ∑ a, A a * Z * C a - Z

def resW (A : Bool → Matrix ι ι ℝ) (C : Bool → Matrix κ κ ℝ) (F : Bool → Bool → Matrix κ κ ℝ)
    (β : ι → ℝ) (f : Bool → κ → ℝ) (Z W : Matrix ι κ ℝ) : Matrix ι κ ℝ :=
  ∑ b, A b * (vecMulVec β (f b) + ∑ a, A a * Z * F a b + W * C b) - W

theorem abs_dot_le_weighted [DecidableEq κ] (hD : D' * D = 1) (z : κ → ℝ) {y : κ → ℝ}
    (hy : nrm (D *ᵥ y) ≤ ρ) : |z ⬝ᵥ y| ≤ ρ * nrm (z ᵥ* D') := by
  have := (abs_dot_le (z ᵥ* D') _).trans (mul_le_mul_of_nonneg_left hy (nrm_nonneg _))
  --> this : |z ᵥ* D' ⬝ᵥ D *ᵥ y| ≤ nrm (z ᵥ* D') * ρ
  rwa [← dotProduct_mulVec, mulVec_mulVec, hD, one_mulVec, mul_comm] at this

theorem Rep.exists_matrix [DecidableEq κ] (h : Rep o A θ c l) (hD : D' * D = 1)
    (hψ : ∀ η, nrm (D *ᵥ ψ η) ≤ ρ) : ∃ M : Matrix κ ι ℝ, (∀ z, Has l (fun η => z ⬝ᵥ ψ η) (z ᵥ* M)) ∧
      ∀ R : Matrix ι κ ℝ, |trace (M * R)| ≤ ρ * (c * fro (R * D')) := by
  have has (j) : Has l (ψ · j) (integ l (ψ · j)) := h.has <| .of_bounded
    (B := ρ * nrm (Pi.single j 1 ᵥ* D'))
    (fun η => by simpa using abs_dot_le_weighted hD (Pi.single j 1) (hψ η)) h.one_le
  have ρ0 := (nrm_nonneg _).trans (hψ 0)
  --> ρ0 : 0 ≤ ρ
  refine ⟨of fun j => integ l (ψ · j), fun z => ?_, fun R => ?_⟩
  --> z : κ → ℝ  ⊢ Has l (fun η => z ⬝ᵥ ψ η) (z ᵥ* of fun j => integ l fun x => ψ x j)
  · simp only [Has, dotProduct, sum_smul, vecMul_eq_sum]
    --> ⊢ HasSum (fun η => ∑ i, (z i * ψ η i) • l η) (∑ i, z i • of (fun j => integ l fun x => ψ x j) i)
    exact hasSum_sum fun j _ => (has j).mul (z j)
  --> R : Matrix ι κ ℝ  ⊢ |((of fun j => integ l fun x => ψ x j) * R).trace| ≤ ρ * (c * fro (R * D'))
  refine (h.abs_le (hasSum_sum fun j _ => (has j).dot (R · j)) (R * D')ᵀ ρ0 fun η => ?_).trans_eq
    (by rw [fro, sum_comm]; /-> ⊢ ρ * (c * √(∑ y, ∑ x, (R * D')ᵀ x y ^ 2)) = ρ * (c * fro (R * D')) -/ rfl)
  --> η : ℕ  ⊢ |∑ i, ψ η i * l η ⬝ᵥ fun x => R x i| ≤ ρ * (θ ^ holes η * nrm ((R * D')ᵀ *ᵥ l η))
  refine le_trans ?_ (mul_le_mul_of_nonneg_left
    (le_mul_of_one_le_left (nrm_nonneg _) (one_le_pow₀ h.one_le)) ρ0)
  --> ⊢ |∑ i, ψ η i * l η ⬝ᵥ fun x => R x i| ≤ ρ * nrm ((R * D')ᵀ *ᵥ l η)
  rw [mulVec_transpose, ← vecMul_vecMul]
  --> ⊢ |∑ i, ψ η i * l η ⬝ᵥ fun x => R x i| ≤ ρ * nrm (l η ᵥ* R ᵥ* D')
  refine le_of_eq_of_le ?_ (abs_dot_le_weighted hD _ (hψ η))
  --> ⊢ |∑ i, ψ η i * l η ⬝ᵥ fun x => R x i| = |l η ᵥ* R ⬝ᵥ ψ η|
  rw [dotProduct_comm]
  --> ⊢ |∑ i, ψ η i * l η ⬝ᵥ fun x => R x i| = |ψ η ⬝ᵥ l η ᵥ* R|
  rfl

theorem Rep.first [DecidableEq κ] {ρ' : ℝ} (h : Rep o A θ c l) (hC : Cor p C Y ψ Ψ) (hD : D' * D = 1)
    (hψ : ∀ η, nrm (ψ η) ≤ ρ) (hΨ : ∀ η, nrm (D *ᵥ Ψ η) ≤ ρ') (β : ι → ℝ) (z : κ → ℝ)
    (f : Bool → κ → ℝ) (Z W : Matrix ι κ ℝ) :
    ∃ x, Has l (fun η => z ⬝ᵥ Ψ η + f (hd η) ⬝ᵥ ψ (tl η)) x ∧ |x ⬝ᵥ β|
      ≤ c * (ρ' * fro (resZ A C β z Z * D') + ρ * fro (resW A C (resF C Y) β f Z W)) := by
  obtain ⟨M, hM, bM⟩ := h.exists_matrix (mul_one 1) (ψ := ψ) (ρ := ρ) (by simpa)
  --> M : Matrix κ ι ℝ;  hM : ∀ (z : κ → ℝ), Has l (fun η => z ⬝ᵥ ψ η) (z ᵥ* M)
  --> bM : ∀ (R : Matrix ι κ ℝ), |(M * R).trace| ≤ ρ * (c * fro (R * 1))
  obtain ⟨N, hN, bN⟩ := h.exists_matrix hD hΨ
  --> N : Matrix κ ι ℝ;  hN : ∀ (z : κ → ℝ), Has l (fun η => z ⬝ᵥ Ψ η) (z ᵥ* N)
  --> bN : ∀ (R : Matrix ι κ ℝ), |(N * R).trace| ≤ ρ' * (c * fro (R * D'))
  have eM : M = ∑ a, C a * M * A a := ext_iff_vecMul.2 fun z =>
    (HasSum.unique (hM z) (h.has_cons fun a => (hM (z ᵥ* C a)).congr fun η => by
      --> a : Bool;  η : ℕ  ⊢ z ᵥ* C a ⬝ᵥ ψ η = z ⬝ᵥ ψ (cons a η)
      rw [hC.step, dotProduct_mulVec])).trans (by simp [vecMul_add])
  have eN : N = ∑ a, (C a * N + ∑ b, resF C Y a b * M * A b) * A a := ext_iff_vecMul.2 fun z =>
    (HasSum.unique (hN z) (h.has_cons fun a => ((hN (z ᵥ* C a)).add
      (h.has_hd fun b => hM (z ᵥ* resF C Y a b))).congr fun η => by
      --> a : Bool;  η : ℕ  ⊢ z ᵥ* C a ⬝ᵥ Ψ η + z ᵥ* resF C Y a (hd η) ⬝ᵥ ψ (tl η) = z ⬝ᵥ Ψ (cons a η)
      simp only [hC.Step, dotProduct_add, dotProduct_mulVec])).trans
      (by simp [vecMul_add, Matrix.add_mul, add_vecMul])
  refine ⟨_, (hN z).add (h.has_hd fun a => hM (f a)), le_of_eq_of_le (congrArg _ ?_) <|
    (abs_add_le _ _).trans <| (add_le_add (bN (resZ A C β z Z))
      (bM (resW A C (resF C Y) β f Z W))).trans_eq (by rw [Matrix.mul_one]; /-> ⊢ ρ' * (c * fro (resZ A C β z Z * D')) + ρ * (c * fro (resW A C (resF C Y) β f Z W)) = … -/ ring)⟩
  --> ⊢ (z ᵥ* N + ∑ a, f a ᵥ* M ᵥ* A a) ⬝ᵥ β = (N * resZ A C β z Z).trace + (M * resW A C (resF C Y) β f Z W).trace
  have t1 := congrArg (fun M => trace (M * W)) eM
  --> t1 : (M * W).trace = ((∑ a, C a * M * A a) * W).trace
  have t2 := congrArg (fun N => trace (N * Z)) eN
  --> t2 : (N * Z).trace = ((∑ a, (C a * N + ∑ b, resF C Y a b * M * A b) * A a) * Z).trace
  have cyc (P : Matrix κ κ ℝ) (M : Matrix κ ι ℝ) (R : Matrix ι κ ℝ) :
      trace (P * (M * R)) = trace (M * (R * P)) := by rw [trace_mul_comm, Matrix.mul_assoc]
  simp only [resZ, resW, Fintype.sum_bool, Matrix.add_mul, Matrix.mul_add, Matrix.mul_sub, trace_add,
    trace_sub, Matrix.mul_assoc, cyc, mul_vecMulVec, trace_vecMulVec, add_dotProduct,
    ← dotProduct_mulVec, dotProduct_comm (_ *ᵥ _)] at t1 t2 ⊢
  --> t1 : (M * W).trace = (M * (A true * (W * C true))).trace + (M * (A false * (W * C false))).trace
  --> t2 : (N * Z).trace = (N * (A true * (Z * C true))).trace + ((M * (A true * (A true * (Z * resF C Y true true)))).trace + (M * (A false * (A true * (Z * resF C Y true false)))).trace) + ((N * (A false * (Z * C false))).trace + ((M * (A true * (A false * (Z * resF C Y false true)))).trace + (M * (A false * (A false * (Z * resF C Y false false)))).trace))
  --> ⊢ (long)
  linarith

theorem Rep.mass [DecidableEq ι] (h : Rep o A θ c l) (β y : ι → ℝ) :
    ∃ x, Has l (fun _ => 1) x ∧ 1 - c * nrm (β + ∑ a, A a *ᵥ y - y - Pi.single o 1) ≤ x ⬝ᵥ β := by
  have b : Bd θ 1 fun _ => 1 := .of_bounded (by simp) h.one_le
  --> b : Bd θ 1 fun x => 1
  refine ⟨_, h.has b, ?_⟩
  --> ⊢ 1 - c * nrm (β + ∑ a, A a *ᵥ y - y - Pi.single o 1) ≤ (integ l fun x => 1) ⬝ᵥ β
  have h1 := congrArg (· ⬝ᵥ y) (h.has_cons (φ := fun _ => 1) fun _ => h.has b).eq
  --> h1 : (integ l fun x => 1) ⬝ᵥ y = (∑ a, (integ l fun η => 1) ᵥ* A a) ⬝ᵥ y
  have h2 := neg_le_of_abs_le (h.bound b (β + ∑ a, A a *ᵥ y - y - Pi.single o 1))
  --> h2 : -(1 * (c * nrm (β + ∑ a, A a *ᵥ y - y - Pi.single o 1))) ≤ (integ l fun x => 1) ⬝ᵥ (β + ∑ a, A a *ᵥ y - y - Pi.single o 1)
  simp [h.has_start (h.has b), dotProduct_mulVec] at h1 h2 ⊢
  --> h1 : (integ l fun x => 1) ⬝ᵥ y = (integ l fun x => 1) ᵥ* A true ⬝ᵥ y + (integ l fun x => 1) ᵥ* A false ⬝ᵥ y
  --> h2 : 1 ≤ (integ l fun x => 1) ⬝ᵥ β + ((integ l fun x => 1) ᵥ* A true ⬝ᵥ y + (integ l fun x => 1) ᵥ* A false ⬝ᵥ y) - (integ l fun x => 1) ⬝ᵥ y + c * nrm (β + (A true *ᵥ y + A false *ᵥ y) - y - Pi.single o 1)
  --> ⊢ 1 ≤ (integ l fun x => 1) ⬝ᵥ β + c * nrm (β + (A true *ᵥ y + A false *ᵥ y) - y - Pi.single o 1)
  linarith

theorem second_order {φ V : ℕ → ℝ} {β x x1 : ι → ℝ} {θ' M V0 v εw εs δ m err : ℝ} (hV : Lyapunov V)
    (hV0 : ∀ η, V η ≤ V0 * θ' ^ holes η) (hφ : ∀ η, |φ η| ≤ M)
    (weak : ∀ η, |speed η + gen φ η - v| ≤ εw)
    (strong : ∀ {B u}, Bd θ' B u → |integ l (gen u) ⬝ᵥ β| ≤ B * εs)
    (hx : Has l (fun η => speed η + gen φ η - v) x) (first : |x ⬝ᵥ β| ≤ δ)
    (hx1 : Has l (fun _ => 1) x1) (mass : m ≤ x1 ⬝ᵥ β) (pos : V0 * εs < m)
    (small : δ + εw * V0 * εs ≤ err * (m - V0 * εs)) (hv : err < v) : |value - v| ≤ err := by
  obtain ⟨γ, u, tame, bu, eu⟩ := hV.poisson weak
  --> γ : ℝ;  u : ℕ → ℝ;  tame : Tame u;  bu : ∀ (η : ℕ), |u η| ≤ (εw + |γ|) * V η
  --> eu : ∀ (η : ℕ), gen u η = γ - (speed η + gen φ η - v)
  have ε0 := (abs_nonneg _).trans (weak 0)
  --> ε0 : 0 ≤ εw
  have h := strong (B := (εw + |γ|) * V0) fun η => (bu η).trans (by rw [mul_assoc]; gcongr; /-> η : ℕ  ⊢ V η ≤ V0 * θ' ^ holes η -/ exact hV0 η)
  --> h : |integ l (gen u) ⬝ᵥ β| ≤ (εw + |γ|) * V0 * εs
  rw [(((hx1.mul γ).sub hx).congr (ψ := gen u) fun η => by simp [eu]).eq, sub_dotProduct,
    smul_dotProduct, smul_eq_mul] at h
  --> h : |γ * x1 ⬝ᵥ β - x ⬝ᵥ β| ≤ (εw + |γ|) * V0 * εs
  replace h := (abs_sub_abs_le_abs_sub _ _).trans h
  --> h : |γ * x1 ⬝ᵥ β| - |x ⬝ᵥ β| ≤ (εw + |γ|) * V0 * εs
  rw [abs_mul] at h
  --> h : |γ| * |x1 ⬝ᵥ β| - |x ⬝ᵥ β| ≤ (εw + |γ|) * V0 * εs
  have hγ : |γ| ≤ err := le_of_mul_le_mul_right
    (by linarith [mul_le_mul_of_nonneg_left (mass.trans (le_abs_self _)) (abs_nonneg γ)]) (sub_pos.2 pos)
  rwa [value_eq (γ := v + γ) ((Tame.of_bounded hφ).lin tame 1 1) (by linarith [neg_le_of_abs_le hγ])
    fun η => by rw [gen_lin, eu]; ring, add_sub_cancel_left]

end
end Front

end

section -- F.Lyap


/-! A Lyapunov function that depends on the 20 sites behind the tip and the number of holes beyond them. -/

namespace Front

theorem bulk_holes_le {f : ℕ → ℝ} (hf : Monotone f) (η : ℕ) :
    bulk (fun ζ => f (holes ζ)) η ≤ (2 - (hd η).toNat) * (f (holes η - 1) - f (holes η)) := by
  induction η using cons_ind generalizing f with
  --> ⊢ bulk (fun ζ => f (holes ζ)) 0 ≤ (2 - ↑(hd 0).toNat) * (f (holes 0 - 1) - f (holes 0))
  | zero => simp
  | cons a η ih =>
    --> a : Bool
    --> ih : ∀ {f : ℕ → ℝ}, Monotone f → bulk (fun ζ => f (holes ζ)) η ≤ (2 - ↑(hd η).toNat) * (f (holes η - 1) - f (holes η))
    --> ⊢ bulk (fun ζ => f (holes ζ)) (cons a η) ≤ (2 - ↑(hd (cons a η)).toNat) * (f (holes (cons a η) - 1) - f (holes (cons a η)))
    have h1 := ih (f := fun m => f (m + a.toNat)) fun _ _ h => hf (by omega)
    --> h1 : bulk (fun ζ => f (holes ζ + a.toNat)) η ≤ (2 - ↑(hd η).toNat) * (f (holes η - 1 + a.toNat) - f (holes η + a.toNat))
    obtain ⟨b, η, rfl⟩ := exists_cons η
    --> b : Bool
    --> ih : ∀ {f : ℕ → ℝ}, Monotone f → bulk (fun ζ => f (holes ζ)) (cons b η) ≤ (2 - ↑(hd (cons b η)).toNat) * (f (holes (cons b η) - 1) - f (holes (cons b η)))
    --> h1 : bulk (fun ζ => f (holes ζ + a.toNat)) (cons b η) ≤ (2 - ↑(hd (cons b η)).toNat) * (f (holes (cons b η) - 1 + a.toNat) - f (holes (cons b η) + a.toNat))
    --> ⊢ bulk (fun ζ => f (holes ζ)) (cons a (cons b η)) ≤ (2 - ↑(hd (cons a (cons b η))).toNat) * (f (holes (cons a (cons b η)) - 1) - f (holes (cons a (cons b η))))
    rw [bulk_cons]
    --> ⊢ bond (fun ζ => f (holes ζ)) a (hd (cons b η)) (tl (cons b η)) + bulk (fun ζ => f (holes (cons a ζ))) (cons b η) ≤ …
    simp only [bond, holes_cons, hd_cons, tl_cons] at h1 ⊢
    --> h1 : … ≤ (2 - ↑b.toNat) * (f (holes η + b.toNat - 1 + a.toNat) - f (holes η + b.toNat + a.toNat))
    --> ⊢ 24 * f (holes η + a.toNat + b.toNat) + f (holes η + (a && b).toNat + (a && b).toNat) - 25 * f (holes η + b.toNat + a.toNat) + bulk (fun ζ => f (holes ζ + a.toNat)) (cons b η) ≤ (2 - ↑a.toNat) * (f (holes η + b.toNat + a.toNat - 1) - f (holes η + b.toNat + a.toNat))
    generalize bulk _ _ = x at h1 ⊢
    --> x : ℝ
    --> h1 : x ≤ (2 - ↑b.toNat) * (f (holes η + b.toNat - 1 + a.toNat) - f (holes η + b.toNat + a.toNat))
    --> ⊢ 24 * f (holes η + a.toNat + b.toNat) + f (holes η + (a && b).toNat + (a && b).toNat) - 25 * f (holes η + b.toNat + a.toNat) + x ≤ (2 - ↑a.toNat) * (f (holes η + b.toNat + a.toNat - 1) - f (holes η + b.toNat + a.toNat))
    generalize holes η = m at h1 ⊢
    --> m : ℕ;  h1 : x ≤ (2 - ↑b.toNat) * (f (m + b.toNat - 1 + a.toNat) - f (m + b.toNat + a.toNat))
    --> ⊢ 24 * f (m + a.toNat + b.toNat) + f (m + (a && b).toNat + (a && b).toNat) - 25 * f (m + b.toNat + a.toNat) + x ≤ (2 - ↑a.toNat) * (f (m + b.toNat + a.toNat - 1) - f (m + b.toNat + a.toNat))
    have h2 := hf (Nat.le_add_right m 1)
    --> h2 : f m ≤ f (m + 1)
    cases a <;> cases b <;> cases m <;> simp at h1 h2 ⊢ <;> linarith

theorem holes_div_le (η k : ℕ) : holes (η / 2 ^ k) ≤ holes η := by
  induction k with
  --> ⊢ holes (η / 2 ^ 0) ≤ holes η
  | zero => simp
  | succ k ih =>
    --> ih : holes (η / 2 ^ k) ≤ holes η  ⊢ holes (η / 2 ^ (k + 1)) ≤ holes η
    rw [← cons_hd_tl (η / 2 ^ k), holes_cons, tl, Nat.div_div_eq_div_mul, ← pow_succ] at ih
    --> ih : holes (η / 2 ^ (k + 1)) + (hd (η / 2 ^ k)).toNat ≤ holes η
    omega

/-- `win k low p w` sums the values of `val` after the events of the first `k` pairs of sites of `w`. -/
def IsWin (val : ℕ → ℕ) (win : ℕ → ℕ → ℕ → ℕ → ℕ) : Prop := ∀ k low p w, win k low p w =
  if k = 0 then 0 else 24 * val (low + p * (2 * (2 * (w / 2 / 2) + w % 2) + w / 2 % 2))
    + val (low + p * (2 * (2 * (w / 2 / 2) + w % 2 * (w / 2 % 2)) + w % 2 * (w / 2 % 2)))
    + win (k - 1) (low + p * (w % 2)) (p * 2) (w / 2)

theorem toNat_hd (η : ℕ) : (hd η).toNat = η % 2 := by
  rcases Nat.mod_two_eq_zero_or_one η with h | h <;> simp [hd, h]

theorem toNat_and (a b : Bool) : (a && b).toNat = a.toNat * b.toNat := by
  cases a <;> simp

theorem IsWin.bulk_eq {val win} (h : IsWin val win) (ζ k : ℕ) {φ : ℕ → ℝ} {low p w : ℕ}
    (hw : w < 2 ^ (k + 1)) (hφ : ∀ w < 2 ^ (k + 1), φ (w + 2 ^ (k + 1) * ζ) = val (low + p * w)) :
    bulk φ (w + 2 ^ (k + 1) * ζ) = win k low p w - 25 * k * val (low + p * w)
      + bulk (fun ζ => φ (w % 2 ^ k + 2 ^ k * ζ)) (2 * ζ + w / 2 ^ k) := by
  induction k generalizing φ low p w with
  --> hw : w < 2 ^ (0 + 1);  hφ : ∀ w < 2 ^ (0 + 1), φ (w + 2 ^ (0 + 1) * ζ) = ↑(val (low + p * w))
  --> ⊢ bulk φ (w + 2 ^ (0 + 1) * ζ) = ↑(win 0 low p w) - 25 * ↑0 * ↑(val (low + p * w)) + bulk (fun ζ => φ (w % 2 ^ 0 + 2 ^ 0 * ζ)) (2 * ζ + w / 2 ^ 0)
  | zero => rw [h]; /-> ⊢ bulk φ (w + 2 ^ (0 + 1) * ζ) = ↑(if 0 = 0 then 0 else 24 * val (low + p * (2 * (2 * (w / 2 / 2) + w % 2) + w / 2 % 2)) + val (low + p * (2 * (2 * (w / 2 / 2) + w % 2 * (w / 2 % 2)) + w % 2 * (w / 2 % 2))) + win (0 - 1) (low + p * (w % 2)) (p * 2) (w / 2)) - 25 * ↑0 * ↑(val (low + p * w)) + … -/ simp [Nat.mod_one, add_comm]
  | succ k ih =>
    --> ih : ∀ {φ : ℕ → ℝ} {low p w : ℕ}, w < 2 ^ (k + 1) → (∀ w < 2 ^ (k + 1), φ (w + 2 ^ (k + 1) * ζ) = ↑(val (low + p * w))) → bulk φ (w + 2 ^ (k + 1) * ζ) = ↑(win k low p w) - 25 * ↑k * ↑(val (low + p * w)) + bulk (fun ζ => φ (w % 2 ^ k + 2 ^ k * ζ)) (2 * ζ + w / 2 ^ k)
    --> hw : w < 2 ^ (k + 1 + 1)
    --> hφ : ∀ w < 2 ^ (k + 1 + 1), φ (w + 2 ^ (k + 1 + 1) * ζ) = ↑(val (low + p * w))
    --> ⊢ bulk φ (w + 2 ^ (k + 1 + 1) * ζ) = ↑(win (k + 1) low p w) - 25 * ↑(k + 1) * ↑(val (low + p * w)) + bulk (fun ζ => φ (w % 2 ^ (k + 1) + 2 ^ (k + 1) * ζ)) (2 * ζ + w / 2 ^ (k + 1))
    have e (a w k ζ) : cons a (w + 2 ^ k * ζ) = cons a w + 2 ^ (k + 1) * ζ := by unfold cons; /-> ⊢ 2 * (w + 2 ^ k * ζ) + a.toNat = 2 * w + a.toNat + 2 ^ (k + 1) * ζ -/ ring
    have lt (a w k) (h : w < 2 ^ k) : cons a w < 2 ^ (k + 1) := by
      have := a.toNat_le
      --> this : a.toNat ≤ 1
      unfold cons
      --> ⊢ 2 * w + a.toNat < 2 ^ (k + 1)
      omega
    have l1 : tl w < 2 ^ (k + 1) := by unfold tl; /-> ⊢ w / 2 < 2 ^ (k + 1) -/ omega
    have l2 : tl (tl w) < 2 ^ k := by unfold tl; /-> ⊢ w / 2 / 2 < 2 ^ k -/ omega
    have h1 := ih (φ := fun η => φ (cons (hd w) η)) (low := low + p * (w % 2)) (p := p * 2) l1
      fun x hx => by
        --> x : ℕ;  hx : x < 2 ^ (k + 1)
        --> ⊢ φ (cons (hd w) (x + 2 ^ (k + 1) * ζ)) = ↑(val (low + p * (w % 2) + p * 2 * x))
        rw [e, hφ _ (lt _ _ _ hx), cons, toNat_hd]
        --> ⊢ ↑(val (low + p * (2 * x + w % 2))) = ↑(val (low + p * (w % 2) + p * 2 * x))
        ring_nf
    --> h1 : bulk (fun η => φ (cons (hd w) η)) (tl w + 2 ^ (k + 1) * ζ) = ↑(win k (low + p * (w % 2)) (p * 2) (tl w)) - 25 * ↑k * ↑(val (low + p * (w % 2) + p * 2 * tl w)) + bulk (fun ζ => φ (cons (hd w) (tl w % 2 ^ k + 2 ^ k * ζ))) (2 * ζ + tl w / 2 ^ k)
    have e1 : w + 2 ^ (k + 1 + 1) * ζ = cons (hd w) (tl w + 2 ^ (k + 1) * ζ) := by simp [e]
    have e2 : tl w + 2 ^ (k + 1) * ζ = cons (hd (tl w)) (tl (tl w) + 2 ^ k * ζ) := by simp [e]
    have e3 : low + p * (w % 2) + p * 2 * tl w = low + p * w := by
      unfold tl
      --> ⊢ low + p * (w % 2) + p * 2 * (w / 2) = low + p * w
      linear_combination p * Nat.mod_add_div w 2
    have e4 : cons (hd w) (tl w % 2 ^ k) = w % 2 ^ (k + 1) := by
      rw [pow_succ', Nat.mod_mul, cons, toNat_hd, tl, add_comm]
    rw [e1, bulk_cons, h1, e2, hd_cons, tl_cons, e3, h (k + 1), bond]
    simp only [e, e4, hφ _ (lt _ _ _ (lt _ _ _ l2))]
    simp only [cons_hd_tl]
    simp only [cons, toNat_and, toNat_hd, tl, k.succ_ne_zero, if_false, Nat.add_sub_cancel,
      pow_succ' 2 k, ← Nat.div_div_eq_div_mul]
    push_cast
    ring

theorem IsWin.shift {val win val' win' c} (h : IsWin val win) (h' : IsWin val' win')
    (e : ∀ w, val' w = val w + c) (k low p w : ℕ) : win' k low p w = win k low p w + 25 * k * c := by
  induction k generalizing low p w with
  --> ⊢ win' 0 low p w = win 0 low p w + 25 * 0 * c
  | zero => rw [h, h']; simp
  | succ k ih =>
    --> ih : ∀ (low p w : ℕ), win' k low p w = win k low p w + 25 * k * c
    --> ⊢ win' (k + 1) low p w = win (k + 1) low p w + 25 * (k + 1) * c
    rw [h, h']
    simp only [k.succ_ne_zero, if_false, Nat.add_sub_cancel, e, ih]
    ring

/-- The drift condition, for the window `w`, with `m` holes beyond it, of which `b` are next to it. -/
def Drifts (val : ℕ → ℕ → ℕ) (win : ℕ → ℕ → ℕ → ℕ → ℕ → ℕ) (unit w m b : ℕ) : Prop :=
  win m 19 0 1 w + 24 * val (m - b + w / 524288) (w % 524288 + 524288 * b)
    + val (m - b + w / 524288 * b) (w % 524288 + 524288 * (w / 524288 * b))
    + 24 * val (m + w / 524288) (2 * (w % 524288) + 1) + val (m + w / 524288) (2 * (w % 524288))
    + (if w % 2 = 1 then 24 * val (m - b) (w / 2 + 524288 * b) + val m (w - 1) else 25 * val m w)
    + (2 - b) * val (m - 1) w + unit ≤ (552 - b) * val m w

theorem gen_le_of_drifts {val win unit} (hwin : ∀ m, IsWin (val m) (win m))
    (mono : ∀ w < 1048576, Monotone (val · w)) {V : ℕ → ℝ}
    (hV : ∀ η w ζ, w < 1048576 ∧ η = w + 1048576 * ζ → V η = val (holes ζ) w) {w ζ : ℕ}
    (hw : w < 1048576) (h : Drifts val win unit w (holes ζ) (hd ζ).toNat) :
    gen V (w + 1048576 * ζ) ≤ -unit := by
  obtain ⟨t, ht⟩ : ∃ t : Bool, w / 524288 = t.toNat := ⟨hd (w / 524288), by rw [toNat_hd]; /-> ⊢ w / 524288 = w / 524288 % 2 -/ omega⟩
  have h1 := (hwin (holes ζ)).bulk_eq ζ 19 (φ := V) (low := 0) (p := 1) hw
    fun x hx => by simpa using hV _ x ζ ⟨hx, rfl⟩
  --> h1 : bulk V (w + 2 ^ (19 + 1) * ζ) = ↑(win (holes ζ) 19 0 1 w) - 25 * ↑19 * ↑(val (holes ζ) (0 + 1 * w)) + bulk (fun ζ => V (w % 2 ^ 19 + 2 ^ 19 * ζ)) (2 * ζ + w / 2 ^ 19)
  have e (a η) : V (w % 524288 + 524288 * cons a η) = val (holes η) (w % 524288 + 524288 * a.toNat) :=
    hV _ _ _ (by have := a.toNat_le; unfold cons; /-> a : Bool;  η : ℕ;  this : a.toNat ≤ 1  ⊢ w % 524288 + 524288 * a.toNat < 1048576 ∧ w % 524288 + 524288 * (2 * η + a.toNat) = w % 524288 + 524288 * a.toNat + 1048576 * η -/ omega)
  have ew : w % 524288 + 524288 * t.toNat = w := by omega
  simp only [Nat.reduceAdd, Nat.reducePow, zero_add, one_mul, ht] at h1
  --> h1 : bulk V (w + 1048576 * ζ) = ↑(win (holes ζ) 19 0 1 w) - 25 * ↑19 * ↑(val (holes ζ) w) + bulk (fun ζ => V (w % 524288 + 524288 * ζ)) (2 * ζ + t.toNat)
  rw [← cons, bulk_cons] at h1
  --> h1 : bulk V (w + 1048576 * ζ) = … + (bond … t (hd ζ) (tl ζ) + bulk (fun ζ => V (w % 524288 + 524288 * cons t ζ)) ζ)
  simp only [bond, e, ew, cons_hd_tl] at h1
  --> h1 : bulk V (w + 1048576 * ζ) = … + (24 * ↑(val (holes (cons t (tl ζ))) (w % 524288 + 524288 * (hd ζ).toNat)) + ↑(val (holes (cons (t && hd ζ) (tl ζ))) (w % 524288 + 524288 * (t && hd ζ).toNat)) - 25 * ↑(val (holes ζ) w) + bulk (fun ζ => ↑(val (holes ζ) w)) ζ)
  have h2 := bulk_holes_le (f := fun m => val m w) (Nat.mono_cast.comp (mono w hw)) ζ
  --> h2 : bulk (fun ζ => ↑(val (holes ζ) w)) ζ ≤ (2 - ↑(hd ζ).toNat) * (↑(val (holes ζ - 1) w) - ↑(val (holes ζ) w))
  have e1 (a) : V (cons a (w + 1048576 * ζ)) = val (holes (cons t ζ)) (2 * (w % 524288) + a.toNat) :=
    hV _ _ _ (by have := a.toNat_le; unfold cons; /-> a : Bool;  this : a.toNat ≤ 1  ⊢ 2 * (w % 524288) + a.toNat < 1048576 ∧ 2 * (w + 1048576 * ζ) + a.toNat = 2 * (w % 524288) + a.toNat + 1048576 * (2 * ζ + t.toNat) -/ omega)
  have e2 : V (tl (w + 1048576 * ζ)) = val (holes (tl ζ)) (w / 2 + 524288 * (hd ζ).toNat) :=
    hV _ _ _ (by simp only [tl, toNat_hd]; /-> ⊢ w / 2 + 524288 * (ζ % 2) < 1048576 ∧ (w + 1048576 * ζ) / 2 = w / 2 + 524288 * (ζ % 2) + 1048576 * (ζ / 2) -/ omega)
  have e3 (h : w % 2 = 1) : V (cons false (tl (w + 1048576 * ζ))) = val (holes ζ) (w - 1) :=
    hV _ _ _ (by simp only [tl, cons, Bool.toNat_false]; /-> h : w % 2 = 1  ⊢ w - 1 < 1048576 ∧ 2 * ((w + 1048576 * ζ) / 2) + 0 = w - 1 + 1048576 * ζ -/ omega)
  have e4 : hd (w + 1048576 * ζ) = true ↔ w % 2 = 1 := by simp only [hd, decide_eq_true_eq]; /-> ⊢ (w + 1048576 * ζ) % 2 = 1 ↔ w % 2 = 1 -/ omega
  replace h := (Nat.cast_le (α := ℝ)).2 h
  simp only [gen, edge, h1, e1, e2, e4, hV _ w ζ ⟨hw, rfl⟩]
  generalize bulk _ ζ = x at h2 ⊢
  --> x : ℝ;  h2 : x ≤ (2 - ↑(hd ζ).toNat) * (↑(val (holes ζ - 1) w) - ↑(val (holes ζ) w))  ⊢ (long)
  clear h1 e e1 e2 e4 ew
  obtain ⟨b, ζ, rfl⟩ := exists_cons ζ
  --> b : Bool
  --> e3 : w % 2 = 1 → V (cons false (tl (w + 1048576 * cons b ζ))) = ↑(val (holes (cons b ζ)) (w - 1))
  --> h2 : x ≤ (2 - ↑(hd (cons b ζ)).toNat) * (↑(val (holes (cons b ζ) - 1) w) - ↑(val (holes (cons b ζ)) w))
  --> ⊢ (long)
  rw [ht] at h
  split_ifs at h ⊢ with odd
  --> odd : w % 2 = 1  ⊢ (long)
  · rw [e3 odd]
    cases b <;> simp at h h2 ⊢ <;> linarith
  --> odd : ¬w % 2 = 1  ⊢ (long)
  · cases b <;> simp at h h2 ⊢ <;> linarith

theorem exists_lyapunov {tab val : ℕ → ℕ → ℕ} {win} {unit slope top : ℕ} (hu : 0 < unit)
    (hval : ∀ m w, val m w = tab (min m 2) w + slope * m) (hwin : ∀ m, IsWin (val m) (win m))
    (h : ∀ w < 1048576, ∀ m < 4, tab (min m 2) w ≤ top ∧ val m w ≤ val (m + 1) w ∧
      ∀ b < min (m + 1) 2, w + m = 0 ∨ Drifts val win unit w m b) :
    ∃ V, Lyapunov V ∧ ∀ η, V η ≤ top / unit + slope / unit * holes η := by
  have shift (m) (hm : 2 ≤ m) (d w) : val (m + d) w = val m w + slope * d := by
    rw [hval, hval, min_eq_right hm, min_eq_right (by omega)]
    --> ⊢ tab 2 w + slope * (m + d) = tab 2 w + slope * m + slope * d
    ring
  have mono (w) (hw : w < 1048576) : Monotone (val · w) := monotone_nat_of_le_succ fun m => by
    --> w : ℕ;  hw : w < 1048576;  m : ℕ  ⊢ val m w ≤ val (m + 1) w
    by_cases hm : m < 4
    --> hm : m < 4
    exacts [(h w hw m hm).2.1, by simp [shift m (by omega)]]
  have drifts (w) (hw : w < 1048576) (m b) (hb : b < min (m + 1) 2) (h0 : w + m ≠ 0) :
      Drifts val win unit w m b := by
    by_cases hm : m < 4
    --> hm : m < 4
    · exact ((h w hw m hm).2.2 b hb).resolve_left h0
    --> hm : ¬m < 4
    obtain ⟨d, rfl⟩ : ∃ d, m = 3 + d := ⟨m - 3, by omega⟩
    --> ⊢ Drifts val win unit w (3 + d) b
    have h3 := ((h w hw 3 (by omega)).2.2 b (by omega)).resolve_left (by omega)
    --> h3 : Drifts val win unit w 3 b
    have e (j) (hj : j < 2) : 3 + d - j = 3 - j + d := by omega
    unfold Drifts at h3 ⊢
    --> h3 : (win 3 19 0 1 w + 24 * val (3 - b + w / 524288) (w % 524288 + 524288 * b) + val (3 - b + w / 524288 * b) (w % 524288 + 524288 * (w / 524288 * b)) + 24 * val (3 + w / 524288) (2 * (w % 524288) + 1) + val (3 + w / 524288) (2 * (w % 524288)) + if w % 2 = 1 then 24 * val (3 - b) (w / 2 + 524288 * b) + val 3 (w - 1) else 25 * val 3 w) + (2 - b) * val (3 - 1) w + unit ≤ (552 - b) * val 3 w
    --> ⊢ (long)
    rw [(hwin 3).shift (hwin (3 + d)) (shift 3 (by omega) d), e b (by omega), e 1 (by omega)]
    simp (disch := omega) only [add_right_comm _ d, shift _ _ d]
    obtain rfl | rfl : b = 0 ∨ b = 1 := by omega
    all_goals clear * - h3; split_ifs at h3 ⊢ <;> omega
  let V (η : ℕ) : ℝ := val (holes (η / 1048576)) (η % 1048576)
  have le (η) : (unit : ℝ)⁻¹ * V η ≤ top / unit + slope / unit * holes η := by
    have h1 := (h (η % 1048576) (by omega) (min (holes (η / 1048576)) 2) (by omega)).1
    --> h1 : tab (min (min (holes (η / 1048576)) 2) 2) (η % 1048576) ≤ top
    rw [min_assoc, min_self] at h1
    --> h1 : tab (min (holes (η / 1048576)) 2) (η % 1048576) ≤ top
    simp only [V, hval]
    --> ⊢ (↑unit)⁻¹ * ↑(tab (min (holes (η / 1048576)) 2) (η % 1048576) + slope * holes (η / 1048576)) ≤ …
    field_simp
    --> ⊢ ↑(tab (min (holes (η / 1048576)) 2) (η % 1048576) + slope * holes (η / 1048576)) ≤ ↑top + ↑slope * ↑(holes η)
    exact_mod_cast add_le_add h1 (Nat.mul_le_mul_left slope (holes_div_le η 20))
  have lin : Lin fun η => holes η := ⟨1, zero_le_one, by simp⟩
  refine ⟨_, ⟨fun η => by positivity, lin.mono (slope / unit) (top / unit) fun η => ?_, fun η hη => ?_⟩, le⟩
  --> η : ℕ  ⊢ |(↑unit)⁻¹ * V η| ≤ ↑slope / ↑unit * ↑(holes η) + ↑top / ↑unit
  · rw [abs_of_nonneg (by positivity)]
    --> ⊢ (↑unit)⁻¹ * V η ≤ ↑slope / ↑unit * ↑(holes η) + ↑top / ↑unit
    linarith [le η]
  --> η : ℕ;  hη : η ≠ 0  ⊢ gen (fun η => (↑unit)⁻¹ * V η) η ≤ -1
  · have := gen_le_of_drifts hwin mono (V := V) (w := η % 1048576) (ζ := η / 1048576)
      (fun η w ζ e => by simp only [V]; congr 2; congr 1; all_goals omega) (by omega)
      (drifts _ (by omega) _ _ ?_ ?_)
    --> this : gen V (η % 1048576 + 1048576 * (η / 1048576)) ≤ -↑unit
    · rw [Nat.mod_add_div] at this
      --> this : gen V η ≤ -↑unit
      rw [gen_mul, inv_mul_le_iff₀ (by positivity)]
      --> ⊢ gen V η ≤ ↑unit * -1
      linarith
    --> ⊢ (hd (η / 1048576)).toNat < min (holes (η / 1048576) + 1) 2
    · obtain ⟨b, ζ, e⟩ := exists_cons (η / 1048576)
      --> b : Bool;  ζ : ℕ;  e : η / 1048576 = cons b ζ
      cases b <;> simp [e]
    --> ⊢ η % 1048576 + holes (η / 1048576) ≠ 0
    · have := @holes_eq_zero (η / 1048576)
      --> this : holes (η / 1048576) = 0 ↔ η / 1048576 = 0
      omega

end Front

end

section -- F.Main




/-! The numerical facts give the hypotheses of the second-order bound. -/

namespace Numerics
open Finset Matrix Front
noncomputable section

def toVec (d : ℕ) (g : ℕ → ℝ) : Fin d → ℝ := fun i => g i

def toMat (d d' : ℕ) (g : ℕ → ℕ → ℝ) : Matrix (Fin d) (Fin d') ℝ := of fun i j => g i j

def toMats (d : ℕ) (g : ℕ → ℕ → ℕ → ℝ) (a : Bool) : Matrix (Fin d) (Fin d) ℝ := toMat d d (g a.toNat)

def invDiag (d : ℕ) (g : ℕ → ℝ) : Matrix (Fin d) (Fin d) ℝ := diagonal fun i => (g i)⁻¹

@[simp] theorem toVec_apply (d g i) : toVec d g i = g i := rfl
@[simp] theorem toMat_apply (d d' g i j) : toMat d d' g i j = g i j := rfl
@[simp] theorem toMats_apply (d g a i j) : toMats d g a i j = g a.toNat i j := rfl

theorem sum_two (g : ℕ → ℝ) : ∑ a ∈ range 2, g a = ∑ a : Bool, g a.toNat := by
  simp [sum_range_succ, add_comm]

theorem unflatten {d : ℕ} (P : ℕ → ℕ → Prop) (h : ∀ t < 2 * d, P (t % 2) (t / 2)) {s l : ℕ} (hs : s < 2)
    (hl : l < d) : P s l := by
  convert h (s + 2 * l) (by omega) <;> omega

theorem single_eq_delta {d : ℕ} [NeZero d] : Pi.single 0 1 = toVec d delta := by
  ext i
  --> i : Fin d  ⊢ Pi.single 0 1 i = toVec d delta i
  simp [delta, Pi.single_apply]

theorem psd.le {d : ℕ} {g : ℕ → ℕ → ℝ} (h : psd d g) (P R : Matrix (Fin d) (Fin d) ℝ)
    (eq : ∀ i j : Fin d, g i j = R i j - P i j) (x : Fin d → ℝ) : qf P x ≤ qf R x := by
  simpa [sum_range, eq, qf, dotProduct, mulVec, mul_sum, mul_assoc, mul_sub, sub_mul] using
    h fun i => if h : i < d then x ⟨i, h⟩ else 0

theorem lower_half {d : ℕ} {g : ℕ → ℕ → ℝ} {P : Matrix (Fin d) (Fin d) ℝ} (symm : Pᵀ = P)
    (h : ∀ i j : Fin d, ¬(i : ℕ) < j → g i j = P i j) (i j : Fin d) :
    g (max (i : ℕ) j) (min (i : ℕ) j) = P i j := by
  rcases le_total (i : ℕ) j with hij | hij
  --> hij : ↑i ≤ ↑j
  · rw [max_eq_right hij, min_eq_left hij, h j i hij.not_gt]
    --> ⊢ P j i = P i j
    exact congrFun₂ symm i j
  --> hij : ↑j ≤ ↑i
  · rw [max_eq_left hij, min_eq_right hij, h i j hij.not_gt]

theorem qf_diagonal {d : ℕ} (w x : Fin d → ℝ) : qf (diagonal w) x = ∑ i, w i * x i ^ 2 := by
  rw [qf, dotProduct]
  --> ⊢ ∑ i, x i * (diagonal w *ᵥ x) i = ∑ i, w i * x i ^ 2
  exact sum_congr rfl fun i _ => by rw [mulVec_diagonal]; /-> i : Fin d;  x✝ : i ∈ univ  ⊢ x i * (w i * x i) = w i * x i ^ 2 -/ ring

theorem lyapunov (h : Facts) : ∃ V, Lyapunov V ∧ ∀ η, V η ≤ V0 * Real.exp rate ^ holes η := by
  obtain ⟨⟨u0, s0⟩, h, ⟨r0, -⟩, -⟩ := h
  --> u0 : 0 < unit;  s0 : 0 < slope;  r0 : 0 < rate
  obtain ⟨V, hV, le⟩ := exists_lyapunov (tab := tab) (val := val) (win := win) (slope := slope) u0
    (fun _ _ => by rw [val]) (fun _ _ _ _ _ => by rw [win]) h
  --> V : ℕ → ℝ;  hV : Lyapunov V;  le : ∀ (η : ℕ), V η ≤ ↑top / ↑unit + ↑slope / ↑unit * ↑(holes η)
  refine ⟨V, hV, fun η => (le η).trans ?_⟩
  --> η : ℕ  ⊢ ↑top / ↑unit + ↑slope / ↑unit * ↑(holes η) ≤ V0 * Real.exp rate ^ holes η
  rw [V0, ← Real.exp_nat_mul, mul_assoc, ← Real.exp_add]
  --> ⊢ … ≤ ↑slope / ↑unit / rate * Real.exp (↑top * rate / ↑slope - 1 + ↑(holes η) * rate)
  refine le_of_eq_of_le ?_ (mul_le_mul_of_nonneg_left (Real.add_one_le_exp _) (by positivity))
  --> ⊢ … = ↑slope / ↑unit / rate * (↑top * rate / ↑slope - 1 + ↑(holes η) * rate + 1)
  field_simp
  --> ⊢ (↑top + ↑slope * ↑(holes η)) * rate = ↑top * rate - ↑slope + ↑slope * ↑(holes η) * rate + ↑slope
  ring

theorem H_eq (s l a : ℕ) :
    toMat n n (H s l a) = ∑ k : Fin nc, (if nx s a k = l then r s a k else 0) • toMat n n (G s k) := by
  ext i j
  --> i j : Fin n
  --> ⊢ toMat n n (H s l a) i j = (∑ k, (if nx s a ↑k = l then r s a ↑k else 0) • toMat n n (G s ↑k)) i j
  simp only [toMat_apply, H, sum_range, Matrix.sum_apply, Matrix.smul_apply, smul_eq_mul, ite_mul, zero_mul]

theorem BHB_eq (s l a : ℕ) (i j : Fin n) : BHB s l a (max (i : ℕ) j) (min (i : ℕ) j)
    = (toMat n n (B s a) * toMat n n (H s l a) * (toMat n n (B s a))ᵀ) i j := by
  have symm (i j) : H s l a i j = H s l a j i := by simp only [H, G, max_comm i j, min_comm i j]
  have symm' : (toMat n n (H s l a))ᵀ = toMat n n (H s l a) := Matrix.ext fun _ _ => symm _ _
  refine lower_half (by simp [symm', Matrix.mul_assoc]) (fun i j hij => ?_) i j
  --> hij : ¬↑i < ↑j
  --> ⊢ BHB s l a ↑i ↑j = (toMat n n (B s a) * toMat n n (H s l a) * (toMat n n (B s a))ᵀ) i j
  rw [BHB, if_neg hij]
  --> ⊢ (if used s l a = 0 then 0 else ∑ k ∈ range n, BH s l a (↑i) k * B s a (↑j) k) = …
  split_ifs with h
  --> h : used s l a = 0  ⊢ 0 = (toMat n n (B s a) * toMat n n (H s l a) * (toMat n n (B s a))ᵀ) i j
  · have (i j : ℕ) : H s l a i j = 0 := sum_eq_zero fun k hk => if_neg (by simpa using sum_eq_zero_iff.1 h k hk)
    simp [Matrix.mul_apply, this]
  --> h : ¬used s l a = 0
  --> ⊢ ∑ k ∈ range n, BH s l a (↑i) k * B s a (↑j) k = (toMat n n (B s a) * toMat n n (H s l a) * (toMat n n (B s a))ᵀ) i j
  · simp [Matrix.mul_apply, BH, h, sum_range, symm]

theorem sums (h : Facts) {s : ℕ} (hs : s < 2) :
    Sums theta (toMats n (B s)) (toVec n (source s)) (gain s) 1 := by
  obtain ⟨-, -, ⟨-, hθ⟩, -, ⟨c0, h⟩, h', -⟩ := h
  --> hθ : Real.exp rate < theta;  c0 : 0 < nc
  --> h : ∀ s < 2, ∀ l < nc, 0 ≤ Q s l ∧ (∀ a < 2, nx s a l < nc ∧ 0 < r s a l) ∧ (delta l + ∑ a ∈ range 2, ∑ k ∈ range nc, if nx s a k = l then (theta ^ a) ^ 2 / r s a k * Q s k else 0) ≤ Q s l
  --> h' : ∀ t < 2 * nc, (psd n fun i j => G (t % 2) (t / 2) i j) ∧ (psd n fun i j => slack (t % 2) (t / 2) i j) ∧ (2 ≤ t ∨ psd n fun i j => (if i = j then Gtop t else 0) - ∑ k ∈ range nc, G t k i j)
  choose Q0 hnx hQ using fun l : Fin nc => h s hs l l.2
  --> Q0 : ∀ (l : Fin nc), 0 ≤ Q s ↑l;  hnx : ∀ (l : Fin nc), ∀ a < 2, nx s a ↑l < nc ∧ 0 < r s a ↑l
  --> hQ : ∀ (l : Fin nc), (delta ↑l + ∑ a ∈ range 2, ∑ k ∈ range nc, if nx s a k = ↑l then (theta ^ a) ^ 2 / r s a k * Q s k else 0) ≤ Q s ↑l
  choose pos hG htop using h'
  --> pos : ∀ t < 2 * nc, psd n fun i j => G (t % 2) (t / 2) i j
  --> hG : ∀ t < 2 * nc, psd n fun i j => slack (t % 2) (t / 2) i j
  --> htop : ∀ t < 2 * nc, 2 ≤ t ∨ psd n fun i j => (if i = j then Gtop t else 0) - ∑ k ∈ range nc, G t k i j
  replace pos (l : Fin nc) := unflatten (fun s l => psd n (G s l)) pos hs l.2
  --> pos : ∀ (l : Fin nc), psd n (G s ↑l)
  replace hG (l : Fin nc) := unflatten (fun s l => psd n (slack s l)) hG hs l.2
  --> hG : ∀ (l : Fin nc), psd n (slack s ↑l)
  replace htop := (htop s (by omega)).resolve_left hs.not_ge
  --> htop : psd n fun i j => (if i = j then Gtop s else 0) - ∑ k ∈ range nc, G s k i j
  rw [gain, sum_range]
  --> ⊢ Sums theta (toMats n (B s)) (toVec n (source s)) (√(∑ i, Q s ↑i) * √(Gtop s)) 1
  refine .of_classes ((Real.exp_pos _).trans hθ).le (fun k : Fin nc => qf (toMat n n (G s k))) _
    (fun a k => ⟨_, (hnx k _ a.toNat_lt).1⟩) (fun a k => (r s a.toNat k)⁻¹) ⟨0, c0⟩ _
    (fun k x => by simpa [qf] using (pos k).le 0 (toMat n n (G s k)) (by simp) x) Q0
    (fun a k => inv_pos.2 (hnx k _ a.toNat_lt).2) (fun l x => ?_) (fun l => ?_) fun x => ?_
  --> l : Fin nc;  x : Fin n → ℝ
  --> ⊢ ((if l = ⟨0, c0⟩ then (x ⬝ᵥ toVec n (source s)) ^ 2 else 0) + ∑ a, ∑ k, if ⟨nx s a.toNat ↑k, ⋯⟩ = l then qf (toMat n n (G s ↑k)) (x ᵥ* toMats n (B s) a) / (r s a.toNat ↑k)⁻¹ else 0) ≤ qf (toMat n n (G s ↑l)) x
  · refine le_of_eq_of_le ?_ ((hG l).le (delta l • vecMulVec (toVec n (source s)) (toVec n (source s))
      + ∑ a, toMats n (B s) a * toMat n n (H s l a.toNat) * (toMats n (B s) a)ᵀ) _ (fun i j => ?_) x)
    --> ⊢ … = qf (delta ↑l • vecMulVec (toVec n (source s)) (toVec n (source s)) + ∑ a, toMats n (B s) a * toMat n n (H s (↑l) a.toNat) * (toMats n (B s) a)ᵀ) x
    · simp only [qf, add_mulVec, dotProduct_add, sum_mulVec, dotProduct_sum, ← mulVec_mulVec,
        mulVec_transpose, dotProduct_mulVec x (toMats _ _ _), H_eq, smul_mulVec, dotProduct_smul,
        smul_eq_mul, Fin.ext_iff, ite_mul, zero_mul, div_inv_eq_mul, mul_comm (r _ _ _), delta,
        vecMulVec_mulVec, op_smul_eq_mul, one_mul, sq, dotProduct_comm (toVec _ _)]
    --> i j : Fin n
    --> ⊢ slack s ↑l ↑i ↑j = toMat n n (G s ↑l) i j - (delta ↑l • vecMulVec (toVec n (source s)) (toVec n (source s)) + ∑ a, toMats n (B s) a * toMat n n (H s (↑l) a.toNat) * (toMats n (B s) a)ᵀ) i j
    · rw [slack, BHB_eq, BHB_eq]
      --> ⊢ G s ↑l ↑i ↑j - delta ↑l * (source s ↑i * source s ↑j) - (toMat n n (B s 0) * toMat n n (H s (↑l) 0) * (toMat n n (B s 0))ᵀ) i j - (toMat n n (B s 1) * toMat n n (H s (↑l) 1) * (toMat n n (B s 1))ᵀ) i j = …
      simp [vecMulVec_apply, toMats]
      --> ⊢ … = G s ↑l ↑i ↑j - (delta ↑l * (source s ↑i * source s ↑j) + ((toMat n n (B s 1) * toMat n n (H s (↑l) 1) * (toMat n n (B s 1))ᵀ) i j + (toMat n n (B s 0) * toMat n n (H s (↑l) 0) * (toMat n n (B s 0))ᵀ) i j))
      ring
  --> l : Fin nc
  --> ⊢ ((if l = ⟨0, c0⟩ then 1 else 0) + ∑ a, ∑ k, if ⟨nx s a.toNat ↑k, ⋯⟩ = l then (theta ^ a.toNat) ^ 2 * (r s a.toNat ↑k)⁻¹ * Q s ↑k else 0) ≤ Q s ↑l
  · have := hQ l
    --> this : (delta ↑l + ∑ a ∈ range 2, ∑ k ∈ range nc, if nx s a k = ↑l then (theta ^ a) ^ 2 / r s a k * Q s k else 0) ≤ Q s ↑l
    rw [sum_two] at this
    --> this : (delta ↑l + ∑ a, ∑ k ∈ range nc, if nx s a.toNat k = ↑l then (theta ^ a.toNat) ^ 2 / r s a.toNat k * Q s k else 0) ≤ Q s ↑l
    simpa only [sum_range, delta, Fin.ext_iff, div_eq_mul_inv] using this
  --> x : Fin n → ℝ  ⊢ ∑ k, qf (toMat n n (G s ↑k)) x ≤ Gtop s * ∑ i, x i ^ 2
  · have := htop.le (∑ k : Fin nc, toMat n n (G s k)) (diagonal fun _ => Gtop s)
      (by simp [diagonal_apply, Fin.val_inj, Matrix.sum_apply, sum_range]) x
    --> this : qf (∑ k, toMat n n (G s ↑k)) x ≤ qf (diagonal fun x => Gtop s) x
    rwa [qf_diagonal, ← mul_sum, qf, sum_mulVec, dotProduct_sum] at this

theorem theta_facts (h : Facts) : 1 ≤ Real.exp rate ∧ Real.exp rate < theta :=
  ⟨Real.one_le_exp h.2.2.1.1.le, h.2.2.1.2⟩

theorem rep [NeZero n] (h : Facts) : ∃ l, Front.Rep 0 (toMats n A) theta (gain 0) l := by
  choose h1 h2 h3 _ using fun i : Fin n => h.2.2.2.1.2 i i.2
  --> h1 : ∀ (i : Fin n), A 0 0 ↑i = delta ↑i;  h2 : ∀ (i : Fin n), A 0 (↑i) 0 = delta ↑i
  --> h3 : ∀ (i : Fin n), A 1 (↑i) 0 = 0;  a✝ : ∀ (i : Fin n), X 0 (↑i) 0 = 0 ∧ X 1 (↑i) 0 = 0 ∧ 0 < tau ↑i
  refine exists_rep ((theta_facts h).1.trans (theta_facts h).2.le) ?_ (fun a i => ?_) ?_
  --> ⊢ toMats n A false 0 = Pi.single 0 1
  · ext i
    --> i : Fin n  ⊢ toMats n A false 0 i = Pi.single 0 1 i
    simp [single_eq_delta, h1]
  --> a : Bool;  i : Fin n  ⊢ toMats n A a i 0 = if a = false ∧ i = 0 then 1 else 0
  · cases a <;> simp [h2, h3, delta]
  --> ⊢ Sums theta (fun a => of fun i j => if i = 0 then 0 else toMats n A a j i) (Pi.single 0 1) (gain 0) 1
  · convert sums h two_pos using 1
    --> ⊢ (fun a => of fun i j => if i = 0 then 0 else toMats n A a j i) = toMats n (B 0)
    · ext a i j
      --> a : Bool;  i j : Fin n
      --> ⊢ of (fun i j => if i = 0 then 0 else toMats n A a j i) i j = toMats n (B 0) a i j
      simp [B]
    --> ⊢ Pi.single 0 1 = toVec n (source 0)
    · ext i
      --> i : Fin n  ⊢ Pi.single 0 1 i = toVec n (source 0) i
      simp [single_eq_delta, source]

theorem E_eq (a b : Bool) : resE (toMats n A) (toMats n X) a b = toMat n n (E a.toNat b.toNat) := by
  ext i j
  --> i j : Fin n  ⊢ resE (toMats n A) (toMats n X) a b i j = toMat n n (E a.toNat b.toNat) i j
  cases a <;> cases b <;> simp [resE, E, AA, A, X, Matrix.mul_apply, sum_range]

theorem e_eq (a : Bool) : rese (toMats n A) (toMats n X) (toVec n beta) a = toVec n (e a.toNat) := by
  ext i
  --> i : Fin n  ⊢ rese (toMats n A) (toMats n X) (toVec n beta) a i = toVec n (e a.toNat) i
  cases a <;> simp [rese, e, Abeta, mulVec, dotProduct, sum_range]

theorem strong_bound [NeZero n] (h : Facts) {l} (hl : Front.Rep 0 (toMats n A) theta (gain 0) l)
    {b : ℝ} {u : ℕ → ℝ} (hu : Bd (Real.exp rate) b u) : |integ l (gen u) ⬝ᵥ toVec n beta| ≤ b * strong := by
  choose _ _ _ h1 h2 h3 using fun i : Fin n => h.2.2.2.1.2 i i.2
  --> h✝² : ∀ (i : Fin n), A 0 0 ↑i = delta ↑i;  h✝¹ : ∀ (i : Fin n), A 0 (↑i) 0 = delta ↑i
  --> h✝ : ∀ (i : Fin n), A 1 (↑i) 0 = 0;  h1 : ∀ (i : Fin n), X 0 (↑i) 0 = 0
  --> h2 : ∀ (i : Fin n), X 1 (↑i) 0 = 0;  h3 : ∀ (i : Fin n), 0 < tau ↑i
  refine (hl.strong (X := toMats n X) (theta_facts h).1 (theta_facts h).2 (by simp [h1, h2])
    (by unfold gain; positivity) ((sums h one_lt_two).conj (D := invDiag n tau) (fun a => ?_) ?_) hu).trans_eq ?_
  --> a : Bool
  --> ⊢ (of fun i j => if i = 0 then 0 else toMats n A a i j) * invDiag n tau = invDiag n tau * toMats n (B 1) a
  · ext i j
    --> i j : Fin n  ⊢ (… * invDiag n tau) i j = (invDiag n tau * toMats n (B 1) a) i j
    simp [invDiag, B, div_eq_mul_inv, mul_assoc, (h3 i).ne']
  --> ⊢ toVec n beta = invDiag n tau *ᵥ toVec n (source 1)
  · ext i
    --> i : Fin n  ⊢ toVec n beta i = (invDiag n tau *ᵥ toVec n (source 1)) i
    simp [invDiag, mulVec_diagonal, source, (h3 i).ne']
  --> ⊢ b * (gain 0 * ∑ a, theta ^ a.toNat * (nrm (rese (toMats n A) (toMats n X) (toVec n beta) a) + gain 1 * ∑ b, theta ^ b.toNat * fro (resE (toMats n A) (toMats n X) a b * invDiag n tau))) = b * strong
  · simp only [strong, sum_two]
    --> ⊢ … = b * (gain 0 * ∑ a, theta ^ a.toNat * (√(∑ i ∈ range n, e a.toNat i ^ 2) + gain 1 * ∑ a_1, theta ^ a_1.toNat * √(∑ i ∈ range n, ∑ j ∈ range n, (E a.toNat a_1.toNat i j / tau j) ^ 2)))
    simp only [E_eq, e_eq, nrm, fro, invDiag, mul_diagonal, toMat_apply, toVec_apply, sum_range, div_eq_mul_inv]

theorem F_eq : resF (toMats m C) (toMats m Y) = fun a b => (toMat m m (Ft a.toNat b.toNat))ᵀ := by
  ext a b i j
  --> a b : Bool;  i j : Fin m
  --> ⊢ resF (toMats m C) (toMats m Y) a b i j = (toMat m m (Ft a.toNat b.toNat))ᵀ i j
  cases a <;> cases b <;> simp [resF, Ft, CC, Ct, Yt, Matrix.mul_apply, sum_range]

theorem f_eq [NeZero m] : resf 0 (toMats m C) (toMats m Y) (toVec m z) v0 = fun a => toVec m (f a.toNat) := by
  ext a j
  --> a : Bool;  j : Fin m  ⊢ resf 0 (toMats m C) (toMats m Y) (toVec m z) v0 a j = toVec m (f a.toNat) j
  cases a <;> simp [resf, f, zC, vecMul, dotProduct, sum_range, single_eq_delta]

theorem Mt_le (h : Facts) (a : Bool) (t : ℕ) (ht : t < 4) {P : Matrix (Fin m) (Fin m) ℝ}
    (hP : ∀ j i : Fin m, Mt a.toNat t j i = P i j) (x : Fin m → ℝ) :
    nrm (P *ᵥ x) ^ 2 ≤ ∑ i : Fin m, Mtop a.toNat t i * x i ^ 2 := by
  obtain ⟨-, -, -, -, -, -, -, -, h, -⟩ := h
  --> h : ∀ t < 8, psd m fun i j => (if i = j then Mtop (t % 2) (t / 2) i else 0) - MM (t % 2) (t / 2) (max i j) (min i j)
  replace h := unflatten (d := 4) (fun a t => psd m fun i j =>
    (if i = j then Mtop a t i else 0) - MM a t (max i j) (min i j)) h a.toNat_lt ht
  --> h : psd m fun i j => (if i = j then Mtop a.toNat t i else 0) - MM a.toNat t (max i j) (min i j)
  rw [← qf_diagonal]
  --> ⊢ nrm (P *ᵥ x) ^ 2 ≤ qf (diagonal fun i => Mtop a.toNat t ↑i) x
  refine le_of_eq_of_le ?_ (h.le (Pᵀ * P) _ (fun i j => ?_) x)
  --> ⊢ nrm (P *ᵥ x) ^ 2 = qf (Pᵀ * P) x
  · rw [qf, ← mulVec_mulVec, dotProduct_mulVec, vecMul_transpose, nrm_sq]
    --> ⊢ ∑ i, (P *ᵥ x) i ^ 2 = P *ᵥ x ⬝ᵥ P *ᵥ x
    simp only [sq, dotProduct]
  --> i j : Fin m
  --> ⊢ (if ↑i = ↑j then Mtop a.toNat t ↑i else 0) - MM a.toNat t (max ↑i ↑j) (min ↑i ↑j) = diagonal (fun i => Mtop a.toNat t ↑i) i j - (Pᵀ * P) i j
  · rw [lower_half (P := Pᵀ * P) (g := MM a.toNat t) (by simp) fun i j hij => by
      --> hij : ¬↑i < ↑j  ⊢ MM a.toNat t ↑i ↑j = (Pᵀ * P) i j
      simp only [MM, if_neg hij, sum_range, hP, Matrix.mul_apply, transpose_apply]]
    --> ⊢ … - (Pᵀ * P) i j = …
    simp only [diagonal_apply, Fin.val_inj]

theorem corrector [NeZero m] (h : Facts) : ∃ ψ Ψ, Cor 0 (toMats m C) (toMats m Y) ψ Ψ ∧
    diagonal (toVec m om) * invDiag m om = 1 ∧
    (∀ η, nrm (ψ η) ≤ rho) ∧ ∀ η, nrm (invDiag m om *ᵥ Ψ η) ≤ eps * rho := by
  have ⟨_, _, _, _, _, _, ⟨_, h'⟩, ⟨ρ1, e0, hk⟩, _⟩ := h
  --> left✝⁶ : 0 < unit ∧ 0 < slope;  left✝⁴ : 0 < rate ∧ Real.exp rate < theta
  --> left✝³ : 0 < n ∧ ∀ i < n, A 0 0 i = delta i ∧ A 0 i 0 = delta i ∧ A 1 i 0 = 0 ∧ X 0 i 0 = 0 ∧ X 1 i 0 = 0 ∧ 0 < tau i
  --> left✝² : 0 < nc ∧ ∀ s < 2, ∀ l < nc, 0 ≤ Q s l ∧ (∀ a < 2, nx s a l < nc ∧ 0 < r s a l) ∧ (delta l + ∑ a ∈ range 2, ∑ k ∈ range nc, if nx s a k = l then (theta ^ a) ^ 2 / r s a k * Q s k else 0) ≤ Q s l
  --> left✝¹ : ∀ t < 2 * nc, (psd n fun i j => G (t % 2) (t / 2) i j) ∧ (psd n fun i j => slack (t % 2) (t / 2) i j) ∧ (2 ≤ t ∨ psd n fun i j => (if i = j then Gtop t else 0) - ∑ k ∈ range nc, G t k i j)
  --> left✝ : 0 < m
  --> h' : ∀ i < m, C 0 i 0 = delta i ∧ Y 0 i 0 = 0 ∧ 0 < om i ∧ ∀ a < 2, C a 0 i = delta i ∧ ∀ b < 2, Ft a b i 0 = 0
  --> ρ1 : 1 ≤ rho;  e0 : 0 ≤ eps;  hk : ∀ a < 2, 0 ≤ kr a ∧ 0 ≤ kl a ∧ kl a ≤ 1
  --> right✝ : (∀ t < 8, psd m fun i j => (if i = j then Mtop (t % 2) (t / 2) i else 0) - MM (t % 2) (t / 2) (max i j) (min i j)) ∧ (∀ a < 2, √(∑ j ∈ range m, f a j ^ 2) ≤ ftop) ∧ (V0 * strong < mass ∧ err < v0) ∧ 9.034983319542450629 ≤ v0 - err ∧ v0 + err ≤ 9.034983319542450642 ∧ True
  choose h1 h2 h3 h4 h5 using fun i : Fin m => h' i i.2
  --> h1 : ∀ (i : Fin m), C 0 (↑i) 0 = delta ↑i;  h2 : ∀ (i : Fin m), Y 0 (↑i) 0 = 0
  --> h3 : ∀ (i : Fin m), 0 < om ↑i;  h4 : ∀ (i : Fin m), ∀ a < 2, C a 0 ↑i = delta ↑i
  --> h5 : ∀ (i : Fin m), ∀ a < 2, ∀ b < 2, Ft a b (↑i) 0 = 0
  choose k1 k2 k3 using fun a : Bool => hk _ a.toNat_lt
  --> k1 : ∀ (a : Bool), 0 ≤ kr a.toNat;  k2 : ∀ (a : Bool), 0 ≤ kl a.toNat
  --> k3 : ∀ (a : Bool), kl a.toNat ≤ 1
  have row (a : Bool) : toMats m C a 0 = Pi.single 0 1 := by
    ext i
    --> i : Fin m  ⊢ toMats m C a 0 i = Pi.single 0 1 i
    simp [single_eq_delta, h4 i _ a.toNat_lt]
  obtain ⟨ψ, Ψ, hC⟩ := exists_cor (Y := toMats m Y) row
    (by ext i; rw [mulVec_single_one]; simp [single_eq_delta, h1]) (by ext i; /-> i : Fin m  ⊢ (toMats m Y false *ᵥ Pi.single 0 1) i = 0 i -/ simp [h2])
  --> ψ Ψ : ℕ → Fin m → ℝ;  hC : Cor 0 (toMats m C) (toMats m Y) ψ Ψ
  have hψ := hC.nrm_le _ ρ1 k1 fun a x => (Mt_le h a 2 (by omega) (by simp [Mt, Ct]) x).trans_eq
    (by simp [Mtop, nrm_sq, add_mul, sum_add_distrib, mul_sum, delta])
  --> hψ : ∀ (η : ℕ), nrm (ψ η) ≤ rho
  refine ⟨ψ, Ψ, hC, by simp [invDiag, (h3 _).ne'], hψ,
    hC.Nrm_le _ _ hψ e0 k2 k3 row (fun a b => ?_) (fun a x hx => ?_) fun a b x => ?_⟩
  --> a b : Bool  ⊢ resF (toMats m C) (toMats m Y) a b 0 = 0
  · ext i
    --> i : Fin m  ⊢ resF (toMats m C) (toMats m Y) a b 0 i = 0 i
    simp [F_eq, h5 i _ a.toNat_lt _ b.toNat_lt]
  --> a : Bool;  x : Fin m → ℝ;  hx : x 0 = 0
  --> ⊢ nrm ((invDiag m om * toMats m C a) *ᵥ x) ≤ kl a.toNat * nrm (invDiag m om *ᵥ x)
  · refine le_of_sq_le_sq ((Mt_le h a 3 (by omega) (by simp [Mt, Ct, invDiag, inv_mul_eq_div]) x).trans_eq ?_)
      (mul_nonneg (k2 a) (nrm_nonneg _))
    --> ⊢ ∑ i, Mtop a.toNat 3 ↑i * x i ^ 2 = (kl a.toNat * nrm (invDiag m om *ᵥ x)) ^ 2
    simp [Mtop, mul_pow, nrm_sq, add_mul, sum_add_distrib, mul_sum, delta, hx, invDiag, mulVec_diagonal,
      div_eq_mul_inv, mul_assoc]
  --> a b : Bool;  x : Fin m → ℝ
  --> ⊢ nrm ((invDiag m om * resF (toMats m C) (toMats m Y) a b) *ᵥ x) ≤ (1 - kl a.toNat) * eps * nrm x
  · have hb := b.toNat_lt
    --> hb : b.toNat < 2
    refine le_of_sq_le_sq ((Mt_le h a b.toNat (by omega) (by simp [Mt, hb, F_eq, invDiag, inv_mul_eq_div]) x).trans_eq ?_)
      (mul_nonneg (mul_nonneg (sub_nonneg.2 (k3 a)) e0) (nrm_nonneg _))
    --> ⊢ ∑ i, Mtop a.toNat b.toNat ↑i * x i ^ 2 = ((1 - kl a.toNat) * eps * nrm x) ^ 2
    simp [Mtop, hb, mul_pow, nrm_sq, mul_sum]

theorem AZ_eq (a : Bool) : toMats n A a * (toMat m n Zt)ᵀ = toMat n m (AZ a.toNat) := by
  ext i j
  --> i : Fin n;  j : Fin m  ⊢ (toMats n A a * (toMat m n Zt)ᵀ) i j = toMat n m (AZ a.toNat) i j
  simp [AZ, Matrix.mul_apply, sum_range]

theorem RZ_eq : resZ (toMats n A) (toMats m C) (toVec n beta) (toVec m z) (toMat m n Zt)ᵀ = toMat n m RZ := by
  ext i j
  --> i : Fin n;  j : Fin m
  --> ⊢ resZ (toMats n A) (toMats m C) (toVec n beta) (toVec m z) (toMat m n Zt)ᵀ i j = toMat n m RZ i j
  rw [toMat_apply, RZ, sum_two]
  --> ⊢ … = beta ↑i * z ↑j + ∑ a, ∑ k ∈ range m, AZ a.toNat (↑i) k * Ct a.toNat (↑j) k - Zt ↑j ↑i
  simp [resZ, AZ_eq, Matrix.mul_apply, sum_range, vecMulVec_apply, Ct]

theorem RW_eq : resW (toMats n A) (toMats m C) (resF (toMats m C) (toMats m Y)) (toVec n beta)
    (fun a => toVec m (f a.toNat)) (toMat m n Zt)ᵀ (toMat n m W) = toMat n m RW := by
  ext i j
  --> i : Fin n;  j : Fin m
  --> ⊢ resW (toMats n A) (toMats m C) (resF (toMats m C) (toMats m Y)) (toVec n beta) (fun a => toVec m (f a.toNat)) (toMat m n Zt)ᵀ (toMat n m W) i j = toMat n m RW i j
  simp only [toMat_apply, RW, Ut, sum_two]
  --> ⊢ … = ∑ a, ∑ x ∈ range n, A a.toNat (↑i) x * (beta x * f a.toNat ↑j + ∑ a_1, ∑ k ∈ range m, AZ a_1.toNat x k * Ft a_1.toNat a.toNat (↑j) k + ∑ k ∈ range m, W x k * Ct a.toNat (↑j) k) - W ↑i ↑j
  simp [resW, AZ_eq, F_eq, Matrix.mul_apply, sum_range, vecMulVec_apply, Ct]

theorem close (h : Facts) : |value - v0| ≤ err := by
  have ⟨_, _, _, ⟨n0, _⟩, _, _, ⟨m0, _⟩, _, _, hf, ⟨pos, hv⟩, _⟩ := h
  --> left✝⁶ : 0 < unit ∧ 0 < slope;  left✝⁴ : 0 < rate ∧ Real.exp rate < theta;  n0 : 0 < n
  --> right✝² : ∀ i < n, A 0 0 i = delta i ∧ A 0 i 0 = delta i ∧ A 1 i 0 = 0 ∧ X 0 i 0 = 0 ∧ X 1 i 0 = 0 ∧ 0 < tau i
  --> left✝³ : 0 < nc ∧ ∀ s < 2, ∀ l < nc, 0 ≤ Q s l ∧ (∀ a < 2, nx s a l < nc ∧ 0 < r s a l) ∧ (delta l + ∑ a ∈ range 2, ∑ k ∈ range nc, if nx s a k = l then (theta ^ a) ^ 2 / r s a k * Q s k else 0) ≤ Q s l
  --> left✝² : ∀ t < 2 * nc, (psd n fun i j => G (t % 2) (t / 2) i j) ∧ (psd n fun i j => slack (t % 2) (t / 2) i j) ∧ (2 ≤ t ∨ psd n fun i j => (if i = j then Gtop t else 0) - ∑ k ∈ range nc, G t k i j)
  --> m0 : 0 < m
  --> right✝¹ : ∀ i < m, C 0 i 0 = delta i ∧ Y 0 i 0 = 0 ∧ 0 < om i ∧ ∀ a < 2, C a 0 i = delta i ∧ ∀ b < 2, Ft a b i 0 = 0
  --> left✝¹ : 1 ≤ rho ∧ 0 ≤ eps ∧ ∀ a < 2, 0 ≤ kr a ∧ 0 ≤ kl a ∧ kl a ≤ 1
  --> left✝ : ∀ t < 8, psd m fun i j => (if i = j then Mtop (t % 2) (t / 2) i else 0) - MM (t % 2) (t / 2) (max i j) (min i j)
  --> hf : ∀ a < 2, √(∑ j ∈ range m, f a j ^ 2) ≤ ftop;  pos : V0 * strong < mass;  hv : err < v0
  --> right✝ : 9.034983319542450629 ≤ v0 - err ∧ v0 + err ≤ 9.034983319542450642 ∧ True
  have : NeZero n := ⟨n0.ne'⟩
  have : NeZero m := ⟨m0.ne'⟩
  obtain ⟨V, hV, hV0⟩ := lyapunov h
  --> V : ℕ → ℝ;  hV : Lyapunov V;  hV0 : ∀ (η : ℕ), V η ≤ V0 * Real.exp rate ^ holes η
  obtain ⟨l, hl⟩ := rep h
  --> l : ℕ → Fin n → ℝ;  hl : Front.Rep 0 (toMats n A) theta (gain 0) l
  obtain ⟨ψ, Ψ, hC, hD, hψ, hΨ⟩ := corrector h
  --> ψ Ψ : ℕ → Fin m → ℝ;  hC : Cor 0 (toMats m C) (toMats m Y) ψ Ψ
  --> hD : diagonal (toVec m om) * invDiag m om = 1;  hψ : ∀ (η : ℕ), nrm (ψ η) ≤ rho
  --> hΨ : ∀ (η : ℕ), nrm (invDiag m om *ᵥ Ψ η) ≤ eps * rho
  obtain ⟨x, hx, hfirst⟩ := hl.first hC hD hψ hΨ (toVec n beta) (toVec m z) (fun a => toVec m (f a.toNat))
    (toMat m n Zt)ᵀ (toMat n m W)
  --> x : Fin n → ℝ;  hx : Has l (fun η => toVec m z ⬝ᵥ Ψ η + toVec m (f (hd η).toNat) ⬝ᵥ ψ (tl η)) x
  --> hfirst : |x ⬝ᵥ toVec n beta| ≤ gain 0 * (eps * rho * fro (resZ (toMats n A) (toMats m C) (toVec n beta) (toVec m z) (toMat m n Zt)ᵀ * diagonal (toVec m om)) + rho * fro (resW (toMats n A) (toMats m C) (resF (toMats m C) (toMats m Y)) (toVec n beta) (fun a => toVec m (f a.toNat)) (toMat m n Zt)ᵀ (toMat n m W)))
  obtain ⟨x1, hx1, hmass⟩ := hl.mass (toVec n beta) (toVec n y)
  --> x1 : Fin n → ℝ;  hx1 : Has l (fun x => 1) x1
  --> hmass : 1 - gain 0 * nrm (toVec n beta + ∑ a, toMats n A a *ᵥ toVec n y - toVec n y - Pi.single 0 1) ≤ x1 ⬝ᵥ toVec n beta
  have drift := hC.drift_eq (toVec m z) v0
  --> drift : ∀ (η : ℕ), speed η + gen (fun ζ => toVec m z ⬝ᵥ ψ ζ) η - v0 = toVec m z ⬝ᵥ Ψ η + resf 0 (toMats m C) (toMats m Y) (toVec m z) v0 (hd η) ⬝ᵥ ψ (tl η)
  rw [f_eq] at drift
  --> drift : ∀ (η : ℕ), … = toVec m z ⬝ᵥ Ψ η + (fun a => toVec m (f a.toNat)) (hd η) ⬝ᵥ ψ (tl η)
  refine second_order (εw := weak) (δ := first) hV hV0
    (fun η => (abs_dot_le (toVec m z) _).trans (mul_le_mul_of_nonneg_left (hψ η) (nrm_nonneg _)))
    (fun η => ?_) (strong_bound h hl) (hx.congr fun η => (drift η).symm) (hfirst.trans_eq ?_) hx1
    (le_of_eq_of_le ?_ hmass) pos (by rw [err, div_mul_cancel₀ _ (sub_pos.2 pos).ne']) hv
  --> η : ℕ  ⊢ |speed η + gen (fun η => toVec m z ⬝ᵥ ψ η) η - v0| ≤ weak
  · have le : nrm (toVec m (f (hd η).toNat)) ≤ ftop := by simpa [nrm, sum_range] using hf _ (hd η).toNat_lt
    rw [drift, weak]
    --> ⊢ |toVec m z ⬝ᵥ Ψ η + (fun a => toVec m (f a.toNat)) (hd η) ⬝ᵥ ψ (tl η)| ≤ eps * rho * √(∑ j ∈ range m, (z j * om j) ^ 2) + ftop * rho
    refine (abs_add_le _ _).trans (add_le_add ((abs_dot_le_weighted hD _ (hΨ η)).trans_eq ?_)
      ((abs_dot_le _ _).trans (mul_le_mul le (hψ _) (nrm_nonneg _) ((nrm_nonneg _).trans le))))
    --> ⊢ eps * rho * nrm (toVec m z ᵥ* diagonal (toVec m om)) = eps * rho * √(∑ j ∈ range m, (z j * om j) ^ 2)
    simp only [nrm, vecMul_diagonal, toVec_apply, sum_range]
  --> ⊢ gain 0 * (eps * rho * fro (resZ (toMats n A) (toMats m C) (toVec n beta) (toVec m z) (toMat m n Zt)ᵀ * diagonal (toVec m om)) + rho * fro (resW (toMats n A) (toMats m C) (resF (toMats m C) (toMats m Y)) (toVec n beta) (fun a => toVec m (f a.toNat)) (toMat m n Zt)ᵀ (toMat n m W))) = first
  · simp only [RZ_eq, RW_eq, first, fro, mul_diagonal, toMat_apply, toVec_apply, sum_range]
  --> ⊢ mass = 1 - gain 0 * nrm (toVec n beta + ∑ a, toMats n A a *ᵥ toVec n y - toVec n y - Pi.single 0 1)
  · simp only [mass, sum_two]
    --> ⊢ 1 - gain 0 * √(∑ x ∈ range n, (beta x + ∑ a, ∑ k ∈ range n, A a.toNat x k * y k - y x - delta x) ^ 2) = …
    simp [nrm, sum_range, single_eq_delta, mulVec, dotProduct]

end
end Numerics

end

section -- F.Lower


theorem main : Facts → Lower (9.034983319542450629) := fun h =>
  h.2.2.2.2.2.2.2.2.2.2.2.1.trans (sub_le_of_abs_sub_le_left (Numerics.close h))

end
```

## Numerical facts for the upper bound

These assertions were checked in ball arithmetic. The proof assumes them, as the proposition `Facts` about exact real numbers, with their definitions in the namespace `Numerics`. A body of `...` stands for an array in the certificate.

```python
# Left out here: 293 repetitive lines, which define signed, delta, rank, near, far, nearsum, farsum, unit, slope, top, tab, val and more.
```

The certificate's arrays, by value or by size: rank = 150; near: 2048 × 150; far: 1536 × 150; nearsum: 2048; farsum: 1536; unit = 1549367681; slope = 4294967296; top = 134909912351; A0: 4 × 551 × 551; A1: 4 × 551 × 551; A2: 4 × 551 × 551; size_n = 551; Astep: 4 × 551; beta: 551; tau: 551; theta = 1.02; rate = 0.01980262629617973; G0: 2 × 5 × 151525; G1: 2 × 5 × 151525; G2: 2 × 5 × 151525; classes = 5; nx = [[[1, 1, 1, 2, 3], [1, 3, 3, 4, 4]], [[3, 1, 1, 2, 1], [0, 2, 3, 0, 1]]]; r: 2 × 2 × 5; Q: 2 × 5; Gstep = 3.814697265625e-06; Gdiag: 2 × 5 × 551; Gtop = [1.0043866699521804, 1.07418615878653]; y: 551; C0: 4 × 691 × 691; C1: 4 × 691 × 691; C2: 4 × 691 × 691; size_m = 691; Cstep: 4 × 691; zpart: 2 × 691; Z0: 2 × 551 × 691; Z1: 2 × 551 × 691; Z2: 2 × 551 × 691; om: 691; rho = 4.12683645957179; eps = 4.826835302864962e-13; kr = [0.9979986475660578, 0.9429515197947613]; kl = [0.8950026460591902, 0.9725630148285793]; big = 1.361129467683754e+39; ftop = 4.884718369868457e-15; Zstep: 2 × 691; vpart = [9.03498331954245, 8.153658231441552e-16].

The calls to `show` printed:

```text
[3.152524266410706588657965e-8 +/- 2.88e-33]
[0.9999999999664801966404439 +/- 2.24e-26]
[9.034983319542450635371282 +/- 2.52e-25]
[2.012090985381355088156337e-12 +/- 8.67e-38]
[8.073060532960439649246261e-20 +/- 2.96e-35]
[6.165398116594876115355059e-18 +/- 2.96e-35]
```

## Proof for the upper bound

What is the same as in the lower bound's proof, or nearly so, is left out.

```lean
-- Left out here: 196 repetitive declarations (cons, hd, tl, …, close).
section


theorem main : Facts → Upper (9.034983319542450642) := fun h =>
  (sub_le_iff_le_add'.1 (le_of_abs_le (Numerics.close h))).trans h.2.2.2.2.2.2.2.2.2.2.2.2.1

end
```
